# Unrestricted Hartree-Fock energy of CH₃F₂N: bounds proved in Lean

## Problem

I want rigorous lower and upper bounds on the unrestricted Hartree-Fock energy of the molecule CH₃F₂N (SMILES FCNF), in hartree. I mean the global infimum over 17 spin-up and 17 spin-down real orbitals, orthonormal within each spin, with no spatial symmetry imposed. The model is nonrelativistic, with no basis set. The nuclei are fixed points, and the energy includes their repulsion. The Lean file below gives their positions in bohr.

## Result

The exact value is between -375.987 and -292.91. The bounds differ by 22% of the size of the lower one.

## The claim in Lean 4

```lean
import Mathlib

open MeasureTheory

abbrev Space := EuclideanSpace ℝ (Fin 3)

/-- `N` quantum particles: their masses, their potential energy, and a condition on their wave function. -/
structure Particles (N : ℕ) where
  mass : Fin N → ℝ
  potential : (Fin N → Space) → ℝ
  Allowed : ((Fin N → Space) → ℝ) → Prop

def Particles.IsState {N : ℕ} (S : Particles N) (ψ : (Fin N → Space) → ℝ) : Prop :=
  ContDiff ℝ (⊤ : ℕ∞) ψ ∧ HasCompactSupport ψ ∧ S.Allowed ψ ∧ ∫ x, ψ x ^ 2 = 1

noncomputable def kinetic {N : ℕ} (mass : Fin N → ℝ) (ψ : (Fin N → Space) → ℝ)
    (x : Fin N → Space) : ℝ :=
  ∑ i, ∑ k, fderiv ℝ ψ x (Pi.single i (EuclideanSpace.single k 1)) ^ 2 / (2 * mass i)

noncomputable def Particles.energy {N : ℕ} (S : Particles N) (ψ : (Fin N → Space) → ℝ) : ℝ :=
  ∫ x, (kinetic S.mass ψ x + S.potential x * ψ x ^ 2)

noncomputable def Particles.groundEnergy {N : ℕ} (S : Particles N) : ℝ :=
  sInf (S.energy '' {ψ | S.IsState ψ})

/-- The Pauli principle for electrons, of which the first `up` have spin up and the rest spin down. -/
def Pauli {N : ℕ} (up : ℕ) (ψ : (Fin N → Space) → ℝ) : Prop :=
  ∀ i j : Fin N, i ≠ j → (i.val < up ↔ j.val < up) → ∀ x, ψ (x ∘ Equiv.swap i j) = -ψ x

/-- The Coulomb energy of electrons at `x`, among nuclei given as (charge, position). -/
noncomputable def coulomb {N : ℕ} (nuclei : List (ℝ × Space)) (x : Fin N → Space) : ℝ :=
  ∑ i, ((∑ j ∈ Finset.Iio i, 1 / ‖x i - x j‖) - (nuclei.map fun n => n.1 / ‖x i - n.2‖).sum)

/-- The Coulomb repulsion of the nuclei, with each pair counted once. -/
noncomputable def nuclearRepulsion : List (ℝ × Space) → ℝ
  | [] => 0
  | n :: rest => (rest.map fun m => n.1 * m.1 / ‖n.2 - m.2‖).sum + nuclearRepulsion rest

/-- `N` electrons, `up` of them with spin up, among fixed nuclei. -/
noncomputable def molecule (N up : ℕ) (nuclei : List (ℝ × Space)) : Particles N where
  mass _ := 1
  potential x := coulomb nuclei x + nuclearRepulsion nuclei
  Allowed := Pauli up

/-- The same particles, with a further condition on their wave function. -/
def Particles.restrict {N : ℕ} (S : Particles N) (P : ((Fin N → Space) → ℝ) → Prop) : Particles N :=
  { S with Allowed := fun ψ => S.Allowed ψ ∧ P ψ }

/-- The same particles, with `V` added to their potential energy. -/
def Particles.perturb {N : ℕ} (S : Particles N) (V : (Fin N → Space) → ℝ) : Particles N :=
  { S with potential := fun x => S.potential x + V x }

/-- The energy levels, by the min-max principle. They are counted from 0, with multiplicity. -/
noncomputable def Particles.level {N : ℕ} (S : Particles N) (k : ℕ) : ℝ :=
  sInf {E | ∃ ψ : Fin (k + 1) → (Fin N → Space) → ℝ, ∀ c : Fin (k + 1) → ℝ, ∑ a, c a ^ 2 = 1 →
    S.IsState (∑ a, c a • ψ a) ∧ S.energy (∑ a, c a • ψ a) ≤ E}

noncomputable def mean {N : ℕ} (f ψ : (Fin N → Space) → ℝ) : ℝ :=
  ∫ x, f x * ψ x ^ 2

/-- The value of `A` in the ground state, or its least value if there are several: the lower limit of
`A ψ` as the energy of `ψ` tends to the lowest. -/
noncomputable def Particles.groundValue {N : ℕ} (S : Particles N) (A : ((Fin N → Space) → ℝ) → ℝ) : ℝ :=
  sSup {a | ∃ ε > 0, ∀ ψ, S.IsState ψ → S.energy ψ ≤ S.groundEnergy + ε → a ≤ A ψ}

noncomputable def gradientEnergy (φ : Space → ℝ) : ℝ :=
  ∫ r, ∑ k, fderiv ℝ φ r (EuclideanSpace.single k 1) ^ 2 / 2

noncomputable def selfRepulsion (ρ : Space → ℝ) : ℝ :=
  (∫ r, ∫ r', ρ r * ρ r' / ‖r - r'‖) / 2

/-- The classical Coulomb energy of the nuclei and of electrons with the density `ρ`. -/
noncomputable def electrostatic (nuclei : List (ℝ × Space)) (ρ : Space → ℝ) : ℝ :=
  nuclearRepulsion nuclei + selfRepulsion ρ - ∫ r, (nuclei.map fun n => n.1 / ‖r - n.2‖).sum * ρ r

def AreOrbitals {n : ℕ} (φ : Fin n → Space → ℝ) : Prop :=
  (∀ i, ContDiff ℝ (⊤ : ℕ∞) (φ i) ∧ HasCompactSupport (φ i)) ∧
    ∀ i j, ∫ r, φ i r * φ j r = if i = j then 1 else 0

/-- The kinetic and exchange energy of the electrons of one spin. -/
noncomputable def oneSpin {n : ℕ} (φ : Fin n → Space → ℝ) : ℝ :=
  (∑ i, gradientEnergy (φ i)) - ∑ i, ∑ j, selfRepulsion (φ i * φ j)

/-- The energy of the Slater determinant with the spin-up orbitals `α` and the spin-down orbitals `β`. -/
noncomputable def hartreeFock {n m : ℕ} (nuclei : List (ℝ × Space)) (α : Fin n → Space → ℝ)
    (β : Fin m → Space → ℝ) : ℝ :=
  oneSpin α + oneSpin β + electrostatic nuclei fun r => (∑ i, α i r ^ 2) + ∑ i, β i r ^ 2

noncomputable def nuclei : List (ℝ × Space) :=
  [(9, !₂[-0.311, -1.01, 2.723]), (6, !₂[0.627, 0.891, 1.19]), (7, !₂[-0.579, 1.065, -1.183]),
   (9, !₂[0.292, -0.851, -2.826]), (1, !₂[0.301, 2.673, 2.194]), (1, !₂[2.647, 0.532, 0.936]),
   (1, !₂[-2.478, 0.745, -1.067])]

noncomputable def quantity : ℝ :=
  sInf {E | ∃ (α : Fin 17 → Space → ℝ) (β : Fin 17 → Space → ℝ),
    AreOrbitals α ∧ AreOrbitals β ∧ E = hartreeFock nuclei α β}

def Claim (bound : ℝ) : Prop :=
  bound ≤ quantity
```

## Numerical facts

These assertions were checked in ball arithmetic. The proof assumes them, as the proposition `Facts` about exact real numbers, with their definitions in the namespace `Numerics`. A body of `...` stands for an array in the certificate.

```python
# Left out here: 69 repetitive lines, which define qm_gauss_derivative, qm_gauss_coefficient, qm_boys_down, qm_hermite_coulomb, qm_expansion, qm_product, qm_overlap, qm_slopes, qm_triple, nZ, nX, ba.

def bR(p:Nat,k:Nat)->Real: ...
def bC(i:Nat,p:Nat)->Real: ...
def ix(p:Nat,q:Nat)->Nat: ...
def ip(p:Nat)->Nat: ...
def iq(p:Nat)->Nat: ...
def ov(p:Nat,q:Nat,k:Nat)->Real:
    return qm_overlap(ba(p),bR(p,k),0,ba(q),bR(q,k),0)
@table(127,127)
def bS(p:Nat,q:Nat)->Real:
    return prod(ov(p,q,k) for k in range(3))
@table(127,127,3)
def pK(p:Nat,q:Nat,k:Nat)->Real:
    return qm_product(ba(p),bR(p,k),0,ba(q),bR(q,k),0,0)
@table(127,127,3)
def pC(p:Nat,q:Nat,k:Nat)->Real:
    return (ba(p)*bR(p,k)+ba(q)*bR(q,k))/(ba(p)+ba(q))
def hs(p:Nat,q:Nat,x:Real)->Real:
    return pK(p,q,0)*(pK(p,q,1)*(pK(p,q,2)*x))
def hc(p:Real,x:Real,y:Real,z:Real)->Real:
    return boys(0,p*(x**2+y**2+z**2))
def bH(p:Nat,q:Nat)->Real:
    return sum(prod(qm_slopes(ba(p),bR(p,j),0,ba(q),bR(q,j),0) if j==k else ov(p,q,j) for j in range(3))/2 for k in range(3))-sum(nZ(a)*(2*pi/(ba(p)+ba(q))*hs(p,q,hc(ba(p)+ba(q),pC(p,q,0)-nX(a,0),pC(p,q,1)-nX(a,1),pC(p,q,2)-nX(a,2)))) for a in range(7))
def eri0(p:Nat,q:Nat,r:Nat,s:Nat,a:Real,b:Real)->Real:
    return 2*pi**2*sqrt(pi/(a+b))/(a*b)*hs(p,q,hs(r,s,hc(a*b/(a+b),pC(p,q,0)-pC(r,s,0),pC(p,q,1)-pC(r,s,1),pC(p,q,2)-pC(r,s,2))))
def eri(p:Nat,q:Nat,r:Nat,s:Nat)->Real:
    return eri0(p,q,r,s,ba(p)+ba(q),ba(r)+ba(s))
@table(8128,8128)
def eT(i:Nat,j:Nat)->Real:
    return eri(ip(i),iq(i),ip(j),iq(j)) if j<=i else 0
def bG(i:Nat,j:Nat)->Real:
    return eT(i,j) if j<=i else eT(j,i)
@table(17,17)
def bW(i:Nat,j:Nat)->Real:
    return sum(bC(j,p)*sum(bS(p,q)*bC(i,q) for q in range(127)) for p in range(127))-sum(bW(k,j)*bW(k,i)/bW(k,k) for k in range(i))
@table(17,127)
def bU(i:Nat,p:Nat)->Real:
    return (bC(i,p)-sum(bW(k,i)/sqrt(bW(k,k))*bU(k,p) for k in range(i)))/sqrt(bW(i,i))
@table(127,127)
def bP(p:Nat,q:Nat)->Real:
    return sum(bU(i,p)*bU(i,q) for i in range(17))
assert all(0<ba(p) for p in range(127))
assert all(0<bW(i,i) for i in range(17))
assert all((ip(ix(p,q))==p and iq(ix(p,q))==q) or (ip(ix(p,q))==q and iq(ix(p,q))==p) for p in range(127) for q in range(127))
assert show(enn+sum((bP(p,q)+bP(p,q))*bH(p,q) for p in range(127) for q in range(127))+sum(((bP(p,q)+bP(p,q))*(bP(r,s)+bP(r,s))-bP(p,s)*bP(q,r)-bP(p,s)*bP(q,r))*bG(ix(p,q),ix(r,s)) for p in range(127) for q in range(127) for r in range(127) for s in range(127))/2) < -292.91

def wc(a:Nat,j:Nat)->Real: ...
def wz(a:Nat,j:Nat)->Real: ...
def wa(a:Nat,j:Nat,k:Nat)->Real: ...
def wn(a:Nat,j:Nat)->Nat: ...
def cq(i:Nat)->Real: ...
def cv(i:Nat)->Real: ...
def par(i:Nat)->Real: ...
def XI(a:Nat,k:Nat)->Nat: ...
def g0(a:Nat,j:Nat,s:Real)->Real:
    return wa(a,j,0)*s+wa(a,j,1)*s**2+wa(a,j,2)*s**3+wa(a,j,3)*s**4
def g1(a:Nat,j:Nat,s:Real)->Real:
    return wa(a,j,0)+2*wa(a,j,1)*s+3*wa(a,j,2)*s**2+4*wa(a,j,3)*s**3
def g2(a:Nat,j:Nat,s:Real)->Real:
    return 3*wa(a,j,0)+10*wa(a,j,1)*s+21*wa(a,j,2)*s**2+36*wa(a,j,3)*s**3
def wb(a:Nat,j:Nat)->Real:
    return (wz(a,j)/(real(wn(a,j))+1))**2/2
def ww(a:Nat,j:Nat,r:Real)->Real:
    return wc(a,j)*exp(-g0(a,j,r**2))**2
def wp(a:Nat,j:Nat,l:Real,h:Real)->Real:
    return 2*l**2*g1(a,j,l**2)**2-g2(a,j,h**2)-wb(a,j)
def sof(v:Real,r:Real)->Real:
    return 2*(1/sqrt(v))/sqrt(pi)*boys(0,(1/sqrt(v))**2*r**2)
def sv(i:Nat,r:Real)->Real:
    return sof(par(0)+cv(i),r)
def mm(c:Real,x:Real,y:Real)->Real:
    return min(c*x,c*y)
def nu(a:Nat,r:Real)->Real:
    return sum(wz(a,j)*ww(a,j,r) for j in range(6))-nZ(a)
def ow(a:Nat,r:Real)->Real:
    return -sum(ww(a,j,r) for j in range(6))
def enc(a:Nat,i:Nat,l:Real,h:Real)->Real:
    return sum(mm(wp(a,j,l,h),ww(a,j,h),ww(a,j,l)) for j in range(6))+(nu(a,h)/h if i==0 else mm(nu(a,h),1/h,1/l))+sum(mm(cq(a*5+k),sv(a*5+k,h),sv(a*5+k,l)) for k in range(5))
@table(7)
def far(a:Nat)->Real:
    return mm(-nZ(a)+sum(mm(cq(a*5+k),8*sv(a*5+k,8),1) for k in range(5)),0,1/8)
@table(7,2,64001)
def bin0(a:Nat,t:Nat,i:Nat)->Real:
    return ow(a,real(i)/8000) if t==0 else enc(a,i,real(i)/8000,(real(i)+2)/8000) if i<64000 else far(a)
@table(20,7,2,64001)
def rm(l:Nat,a:Nat,t:Nat,i:Nat)->Real:
    return bin0(a,t,i) if l==0 else min(rm(l-1,a,t,i),rm(l-1,a,t,min(64000,i+2**(l-1))))
def isq(n:Nat,d:Nat,x:Nat)->Nat:
    return x if n==0 else x if x*x<=d else isq(n-1,d,(x+d//x)//2)
def ds(x:Nat,y:Nat)->Nat:
    return (x-y)*(x-y)+(y-x)*(y-x)
def qu2(l:Nat,a:Nat,t:Nat,d:Nat,s:Nat)->Real:
    return rm(l+2,a,t,min(64000,s-2*2**l)) if s*s<=d and d<=(s+1)*(s+1) else rm(19,a,t,0)
def qu(l:Nat,a:Nat,t:Nat,d:Nat)->Real:
    return qu2(l,a,t,d,isq(30,d,d//40000+10001))
def lev(t:Nat)->Real:
    return -1 if t==0 else par(1)
def oct(l:Nat,t:Nat,x:Nat,y:Nat,z:Nat)->Nat:
    return 0 if lev(t)<sum(qu(l,a,t,ds(x+2**l,XI(a,0))+ds(y+2**l,XI(a,1))+ds(z+2**l,XI(a,2))) for a in range(7)) else 1 if l==0 else sum(oct(l-1,t,x+i*2**l,y+j*2**l,z+k*2**l) for i in range(2) for j in range(2) for k in range(2))
assert all(0<=wc(a,j) and 0<wz(a,j) and 0<=wa(a,j,0) and 0<=wa(a,j,1) and 0<=wa(a,j,2) and 0<=wa(a,j,3) and 1<=g1(a,j,64) and wb(a,j)<=119 and wn(a,j)<3 for a in range(7) for j in range(6))
assert 0<par(0) and all(0<cv(i) for i in range(35))
assert all(0<=nu(a,2/8000) and 0<=nZ(a) for a in range(7))
assert all(abs(8000*nX(a,k)+131072-XI(a,k))<=0.01 and abs(nX(a,k))<=3 for a in range(7) for k in range(3))
assert all(lev(t)<=show(sum(bin0(a,t,64000) for a in range(7))) and oct(17,t,0,0,0)==0 for t in range(2))
cost=sum(wc(a,j)*wz(a,j)**2*(0 if wn(a,j)==0 else 3/8 if wn(a,j)==1 else 13/18) for a in range(7) for j in range(6))
ref=sum(cq(a)*sof(cv(a)+cv(b),sqrt(abs(sum((nX(a//5,k)-nX(b//5,k))**2 for k in range(3)))) if a//5!=b//5 else 0)*cq(b) for a in range(35) for b in range(35))/2
low=enn+34*par(1)-2*cost-ref-34*(1/sqrt(2*pi*par(0)))
assert -375.987<=show(low)
```

The certificate's arrays, by value or by size: wc: 7 × 6; wz: 7 × 6; wa: 7 × 6 × 4; wn: 7 × 6; cq: 35; cv: 35; par = [0.1596306297786467, -0.2161812030397701, 504.6301480811194]; ba: 127; bR: 127 × 3; bC: 17 × 127; ix: 127 × 127; ip: 8128; iq: 8128; XI: 7 × 3.

The calls to `show` printed:

```text
[-292.9109972582152288677900 +/- 3.41e-23]
[-1.709104801003216754200075e-378 +/- 3.99e-403]
[-0.1464588991686458845869875 +/- 3.90e-26]
[-375.9864522080043077068512 +/- 6.71e-24]
```

## Proof

Comments that start with `-->` or `/->` are Lean's own output: what is new in the first goal and its hypotheses before the next tactic, apart from very long entries. In them, … is a subterm that hasn't changed since that goal or hypothesis was last shown.

```lean
-- Left out here: 1369 repetitive declarations (Config, unit, unitOf, …, newton_shells).
section
open QM Numerics Finset
noncomputable def nR (a:ℕ):Space := !₂[nX a 0,nX a 1,nX a 2]
lemma nuc : nuclei=nucleiOf 7 nZ nX := rfl
lemma enn_eq : nuclearRepulsion nuclei=enn := by rw [nuc,nuclearRepulsion_nucleiOf];rfl
noncomputable def VV (y:Space):ℝ := (nuclei.map fun n => n.1/‖y-n.2‖).sum
lemma VV_eq : VV=fun y=>∑ a∈range 7,nZ a/‖y-nR a‖ := by
  ext y;rw [VV,nuc,sum_nucleiOf];/-> y : Space  ⊢ ∑ a ∈ range 7, (nZ a, !₂[nX a 0, nX a 1, nX a 2]).1 / ‖y - (nZ a, !₂[nX a 0, nX a 1, nX a 2]).2‖ = ∑ a ∈ range 7, nZ a / ‖y - nR a‖ -/ rfl
@[fun_prop] lemma wVV : Weight VV := by rw [VV_eq];/-> ⊢ Weight fun y => ∑ a ∈ range 7, nZ a / ‖y - nR a‖ -/ fun_prop
lemma hf_eq {a b} (ha:Orbitals 17 a) (hb:Orbitals 17 b) : hartreeFock nuclei (fun i:Fin 17=>a i) (fun i:Fin 17=>b i)=form (molecule 34 17 nuclei) (occupy 34 17 a b) (occupy 34 17 a b) := by
  rw [(elements_molecule 34 17 nuclei).single ha hb rfl]
  let f : Fin 17 ⊕ Fin 17 → Space → ℝ := Sum.elim (fun i=>a i) (fun i=>b i)
  have t:∀ i,Trial (f i) := by rintro (i|i);/-> i : Fin 17  ⊢ Trial (f (Sum.inl i)) -/ exacts [ha.1 i i.2,hb.1 i i.2]
  have h1:=repulsion_sum_sum (ρ:=fun i x=>f i x*f i x) (σ:=fun i x=>f i x*f i x) univ univ (fun _=>1) (fun _=>1) (fun i _=>by have:=t i;fun_prop) (fun i _=>by have:=t i;/-> i : Fin 17 ⊕ Fin 17;  x✝ : i ∈ univ;  this : Trial (f i)  ⊢ Rapid fun x => f i x * f i x -/ fun_prop)
  --> h1 : ∫ (x : Space) (y : Space), ((∑ i, 1 * (f i x * f i x)) * ∑ j, 1 * (f j y * f j y)) / ‖x - y‖ = ∑ i, 1 * ∑ j, 1 * ∫ (x : Space) (y : Space), f i x * f i x * (f j y * f j y) / ‖x - y‖
  --> ⊢ (long)
  have h2:∫ x,VV x*∑ i,f i x*f i x=∑ i,∫ x,VV x*(f i x*f i x) := by
    simp only [mul_sum];/-> ⊢ ∫ (x : Space), ∑ i, VV x * (f i x * f i x) = ∑ i, ∫ (x : Space), VV x * (f i x * f i x) -/ exact integral_finsetSum _ fun i _=>by have:=t i;/-> i : Fin 17 ⊕ Fin 17;  x✝ : i ∈ univ;  this : Trial (f i)  ⊢ Integrable (fun x => VV x * (f i x * f i x)) volume -/ fun_prop
  have h3 (i):form₁ (fun y=> -VV y) (f i) (f i)=gradientEnergy (f i)-∫ x,VV x*(f i x*f i x) := by
    rw [form₁_self (by fun_prop) (t i)]
    --> ⊢ (∫ (x : Space), gradSq (f i) x) / 2 + ∫ (x : Space), -VV x * f i x ^ 2 = …
    simp only [gradientEnergy,← sum_div,integral_div,gradSq,pd,unit,neg_mul,integral_neg,sq,sub_eq_add_neg]
  simp only [Sum.forall,Fintype.sum_sum_type,f,Sum.elim_inl,Sum.elim_inr,one_mul,VV,sum_add_distrib] at h1 h2 h3
  --> h2 : ∫ (x : Space), (List.map (fun n => n.1 / ‖x - n.2‖) nuclei).sum * (∑ a₁, a (↑a₁) x * a (↑a₁) x + ∑ a₂, b (↑a₂) x * b (↑a₂) x) = (∑ a₁, ∫ (x : Space), (List.map (fun n => n.1 / ‖x - n.2‖) nuclei).sum * (a (↑a₁) x * a (↑a₁) x)) + ∑ a₂, ∫ (x : Space), (List.map (fun n => n.1 / ‖x - n.2‖) nuclei).sum * (b (↑a₂) x * b (↑a₂) x)
  --> ⊢ (long)
  have c (a:ℕ→Space→ℝ) (i j x y):a i x*a j x*(a j y*a i y)=a i x*a j x*(a i y*a j y) := by ring
  have d (a:ℕ→Space→ℝ):(∑ i:Fin 17,∑ j:Fin 17,∫ x,∫ y,a i x*a j x*(a j y*a i y)/‖x-y‖)=∑ i:Fin 17,∑ j:Fin 17,∫ x,∫ y,a i x*a j x*(a i y*a j y)/‖x-y‖ := by
    congr! 7;exact c _ _ _ _ _
  simp only [hartreeFock,oneSpin,electrostatic,selfRepulsion,sq,sum_range,h1,h2,h3.1,h3.2,Pi.mul_apply,sum_sub_distrib,← sum_div]
  rw [d a,d b];ring
end

-- Module U
def U.Facts : Prop :=
  (∀ «p» : ℕ, «p» < (127 : ℕ) → ((0 : ℝ) < (Numerics.«ba» «p»))) ∧
  (∀ «i» : ℕ, «i» < (17 : ℕ) → ((0 : ℝ) < (Numerics.«bW» «i» «i»))) ∧
  (∀ «p» : ℕ, «p» < (127 : ℕ) → (∀ «q» : ℕ, «q» < (127 : ℕ) → ((((Numerics.«ip» (Numerics.«ix» «p» «q»)) = «p») ∧ ((Numerics.«iq» … (the rest restates the numerics in Lean)
section
open QM Numerics Finset Filter Topology
set_option maxHeartbeats 2000000
noncomputable def bb (p:ℕ) := gto (ba p) (.toLp 2 fun k=>bR p k) (fun _=>0)
noncomputable def JJ (f g:Space → ℝ) := ∫ x,∫ y,f x*g y/‖x-y‖
lemma JJ_prod {f g} (hf:Rapid f) (hg:Rapid g):JJ f g=∫ z:Space×Space,1/‖z.1-z.2‖*(f z.1*g z.2) ∂volume.prod volume := by
  rw [integral_prod _ (by rw [← Measure.volume_eq_prod];/-> ⊢ Integrable (fun z => 1 / ‖z.1 - z.2‖ * (f z.1 * g z.2)) volume -/ fun_prop)]
  --> ⊢ JJ f g = ∫ (x : Space) (y : Space), 1 / ‖(x, y).1 - (x, y).2‖ * (f (x, y).1 * g (x, y).2)
  simp only [JJ,one_div,inv_mul_eq_div]
lemma JJ_lim {F G:ℕ → Space → ℝ} {f g} (a:Converges F f) (b:Converges G g) (hf:Rapid f) (hg:Rapid g):Tendsto (fun n=>JJ (F n) (G n)) atTop (𝓝 (JJ f g)) := …  -- left out, as it's proved elsewhere
noncomputable def GW (S:ℕ → ℕ → ℝ) (i j:ℕ):ℝ := ∑ p∈range 127,bC j p*∑ q∈range 127,S p q*bC i q-∑ k:Fin i,GW S k j*GW S k i/GW S k k
termination_by i
noncomputable def GU (W:ℕ → ℕ → ℝ) (i p:ℕ):ℝ := (bC i p-∑ k:Fin i,W k i/√(W k k)*GU W k p)/√(W i i)
termination_by i
lemma eri_eq {p q r s} (h:0<ba p+ba q) (k:0<ba r+ba s):eri p q r s=JJ (bb p*bb q) (bb r*bb s) := by
  simp only [JJ,bb,Pi.mul_apply]
  --> ⊢ eri p q r s = ∫ (x : Space) (y : Space), gto (ba p) (WithLp.toLp 2 fun k => bR p ↑k) (fun x => 0) x * gto (ba q) (WithLp.toLp 2 fun k => bR q ↑k) (fun x => 0) x * (gto (ba r) (WithLp.toLp 2 fun k => bR r ↑k) (fun x => 0) y * gto (ba s) (WithLp.toLp 2 fun k => bR s ↑k) (fun x => 0) y) / ‖x - y‖
  rw [gto_repulsion h k]
  simp [hermiteSum,hermiteCoulomb_zero,eri,eri0,hs,hc,pK,pC,productCentre]
lemma bH_eq {p q} (h:0<ba p) (k:0<ba q):bH p q=form₁ (fun y=> -VV y) (bb p) (bb q) := by
  have:Trial (bb p):=by unfold bb;/-> ⊢ Trial (gto (ba p) (WithLp.toLp 2 fun k => bR p ↑k) fun x => 0) -/ fun_prop (disch:=assumption)
  have:Trial (bb q):=by unfold bb;/-> ⊢ Trial (gto (ba q) (WithLp.toLp 2 fun k => bR q ↑k) fun x => 0) -/ fun_prop (disch:=assumption)
  have e:∫ x,VV x*(bb p x*bb q x)=∑ a∈range 7,nZ a*∫ x,1/‖x-nR a‖*(bb p x*bb q x) := by
    simp only [VV_eq,sum_mul,← integral_const_mul]
    --> ⊢ ∫ (x : Space), ∑ i ∈ range 7, nZ i / ‖x - nR i‖ * (bb p x * bb q x) = ∑ x ∈ range 7, ∫ (a : Space), nZ x * (1 / ‖a - nR x‖ * (bb p a * bb q a))
    rw [integral_finsetSum _ fun _ _=>by fun_prop]
    --> ⊢ ∑ i ∈ range 7, ∫ (a : Space), nZ i / ‖a - nR i‖ * (bb p a * bb q a) = …
    congr! 3;/-> a✝ : x✝¹ ∈ range 7;  x✝ : Space  ⊢ nZ x✝¹ / ‖x✝ - nR x✝¹‖ * (bb p x✝ * bb q x✝) = nZ x✝¹ * (1 / ‖x✝ - nR x✝¹‖ * (bb p x✝ * bb q x✝)) -/ ring
  rw [form₁_eq (by fun_prop) ‹_› ‹_›]
  --> ⊢ bH p q = ∑ k, (∫ (x : Space), pd (unit k) (bb p) x * pd (unit k) (bb q) x) / 2 + ∫ (x : Space), -VV x * (bb p x * bb q x)
  simp only [neg_mul,integral_neg,e]
  --> ⊢ bH p q = … + -∑ a ∈ range 7, nZ a * ∫ (x : Space), 1 / ‖x - nR a‖ * (bb p x * bb q x)
  simp only [bb,gto_slopes (add_pos h k),gto_coulomb (add_pos h k)]
  rw [bH,sub_eq_add_neg]
  refine congrArg₂ _ ?_ ?_
  --> ⊢ ∑ k ∈ range 3, (∏ j ∈ range 3, if j = k then qm_slopes (ba p) (bR p j) 0 (ba q) (bR q j) 0 else ov p q j) / 2 = ∑ x, (∏ x_1, if x_1 = x then qm_slopes (ba p) (bR p ↑x_1) 0 (ba q) (bR q ↑x_1) 0 else qm_overlap (ba p) (bR p ↑x_1) 0 (ba q) (bR q ↑x_1) 0) / 2
  · simp only [sum_range,prod_range,ov,Fin.val_inj]
  · simp [hermiteSum,hermiteCoulomb_zero,hs,hc,pK,pC,productCentre,nR]
lemma upper (H:U.Facts):∃ a:Fin 17 → Space → ℝ,AreOrbitals a ∧ hartreeFock nuclei a a< -292.91 := by
  obtain ⟨h1,h2,h3,h4,_⟩:=H
  --> h1 : ∀ p < 127, 0 < ba p;  h2 : ∀ i < 17, 0 < bW i i
  --> h3 : ∀ p < 127, ∀ q < 127, ip (ix p q) = p ∧ iq (ix p q) = q ∨ ip (ix p q) = q ∧ iq (ix p q) = p
  --> h4 : enn + ∑ p ∈ range 127, ∑ q ∈ range 127, (bP p q + bP p q) * bH p q + (∑ p ∈ range 127, ∑ q ∈ range 127, ∑ r ∈ range 127, ∑ s ∈ range 127, ((bP p q + bP p q) * (bP r s + bP r s) - bP p s * bP q r - bP p s * bP q r) * bG (ix p q) (ix r s)) / 2 < -292.91
  --> right✝ : True
  have t (p) (h:p<127):Trial (bb p):=by have:=h1 p h;unfold bb;/-> this : 0 < ba p  ⊢ Trial (gto (ba p) (WithLp.toLp 2 fun k => bR p ↑k) fun x => 0) -/ fun_prop (disch:=assumption)
  have rr (p) (h:p<127) (q) (k:q<127):Rapid (bb p*bb q):=by
    have:=t p h;have:=t q k;show Rapid fun x=>bb p x*bb q x;/-> this✝ : Trial (bb p);  this : Trial (bb q) -/ fun_prop
  choose! F A using fun p h=>(t p h).exists_approximates
  --> F : ℕ → ℕ → Space → ℝ;  A : ∀ p < 127, Approximates (F p) (bb p)
  let S n p q:=∫ x,F p n x*F q n x
  have lS (p) (h:p<127) (q) (k:q<127):Tendsto (S · p q) atTop (𝓝 (bS p q)) := by
    convert ((A p h).value.mul (A q k).value).integral using 2
    --> ⊢ bS p q = ∫ (x : Space), bb p x * bb q x
    simp only [bb,gto_overlap (add_pos (h1 p h) (h1 q k)),bS,prod_range,ov]
  have su {m} {f:ℕ → ℕ → ℝ} {g:ℕ → ℝ} (h:∀ i < m,Tendsto (f i) atTop (𝓝 (g i))):Tendsto (fun n=>∑ i∈range m,f i n) atTop (𝓝 (∑ i∈range m,g i)):=tendsto_finset_sum _ fun i k=>h i (mem_range.1 k)
  have lW (i):i<17 → ∀ j,Tendsto (fun n=>GW (S n) i j) atTop (𝓝 (bW i j)) := by
    induction i using Nat.strong_induction_on with | _ i ih=>
    --> ih : ∀ m < i, m < 17 → ∀ (j : ℕ), Tendsto (fun n => GW (S n) m j) atTop (𝓝 (bW m j))
    intro hi j
    --> hi : i < 17;  j : ℕ
    rw [bW];simp only [GW.eq_1 _ i j]
    --> ⊢ Tendsto (fun n => ∑ p ∈ range 127, bC j p * ∑ q ∈ range 127, S n p q * bC i q - ∑ k, GW (S n) (↑k) j * GW (S n) (↑k) i / GW (S n) ↑k ↑k) atTop (𝓝 (∑ p ∈ range 127, bC j p * ∑ q ∈ range 127, bS p q * bC i q - ∑ k ∈ range i, bW k j * bW k i / bW k k))
    refine (su fun p h=>(su fun q k=>(lS p h q k).mul_const _).const_mul _).sub ?_
    --> ⊢ Tendsto (fun n => …) atTop (𝓝 (∑ k ∈ range i, bW k j * bW k i / bW k k))
    rw [sum_range]
    --> ⊢ Tendsto … atTop (𝓝 (∑ i_1, bW (↑i_1) j * bW (↑i_1) i / bW ↑i_1 ↑i_1))
    exact tendsto_finset_sum _ fun k _=>((ih k k.2 (by omega) _).mul (ih k k.2 (by omega) _)).div (ih k k.2 (by omega) _) (h2 k (by omega)).ne'
  let u n:=GU (GW (S n))
  have lU (p i):i<17 → Tendsto (u · i p) atTop (𝓝 (bU i p)) := by
    induction i using Nat.strong_induction_on with | _ i ih=>
    --> ih : ∀ m < i, m < 17 → Tendsto (fun x => u x m p) atTop (𝓝 (bU m p))
    intro h
    --> h : i < 17
    rw [bU];simp only [u,GU.eq_1 _ i p]
    --> ⊢ Tendsto (fun x => (bC i p - ∑ k, GW (S x) (↑k) i / √(GW (S x) ↑k ↑k) * GU (GW (S x)) (↑k) p) / √(GW (S x) i i)) atTop (𝓝 ((bC i p - ∑ k ∈ range i, bW k i / √(bW k k) * bU k p) / √(bW i i)))
    refine (Tendsto.const_sub _ ?_).div (lW i h i).sqrt (Real.sqrt_pos.2 (h2 i h)).ne'
    --> ⊢ Tendsto (fun x => …) atTop (𝓝 (∑ k ∈ range i, bW k i / √(bW k k) * bU k p))
    rw [sum_range]
    --> ⊢ Tendsto … atTop (𝓝 (∑ i_1, bW (↑i_1) i / √(bW ↑i_1 ↑i_1) * bU (↑i_1) p))
    exact tendsto_finset_sum _ fun k _=>have l:=k.2.trans h;((lW k l i).div (lW k l k).sqrt (Real.sqrt_pos.2 (h2 k l)).ne').mul (ih k k.2 l)
  let P n p q:=∑ i∈range 17,u n i p*u n i q
  have lP (p q):Tendsto (P · p q) atTop (𝓝 (bP p q)):=su fun i h=>(lU p i h).mul (lU q i h)
  have lH (p) (h:p<127) (q) (k:q<127):Tendsto (fun n=>form₁ (fun y=> -VV y) (F p n) (F q n)) atTop (𝓝 (bH p q)) := by
    rw [bH_eq (h1 p h) (h1 q k)];/-> ⊢ Tendsto (fun n => form₁ (fun y => -VV y) (F p n) (F q n)) atTop (𝓝 (form₁ (fun y => -VV y) (bb p) (bb q))) -/ exact (A p h).tendsto_form₁ (A q k) (by fun_prop)
  have I (p) (h:p<127) (q) (k:q<127):0<ba (ip (ix p q))+ba (iq (ix p q)) ∧ bb (ip (ix p q))*bb (iq (ix p q))=bb p*bb q := by
    have:=h1 p h;have:=h1 q k
    --> this✝ : 0 < ba p;  this : 0 < ba q
    rcases h3 p h q k with ⟨a,b⟩|⟨a,b⟩ <;> rw [a,b] <;> exact ⟨by linarith,by ring⟩
  have lG (p) (a:p<127) (q) (b:q<127) (r) (c:r<127) (s) (d:s<127):Tendsto (fun n=>JJ (F p n*F q n) (F r n*F s n)) atTop (𝓝 (bG (ix p q) (ix r s))) := by
    have i:=I p a q b;have j:=I r c s d
    --> i : 0 < ba (ip (ix p q)) + ba (iq (ix p q)) ∧ bb (ip (ix p q)) * bb (iq (ix p q)) = bb p * bb q
    --> j : 0 < ba (ip (ix r s)) + ba (iq (ix r s)) ∧ bb (ip (ix r s)) * bb (iq (ix r s)) = bb r * bb s
    have e:bG (ix p q) (ix r s)=JJ (bb p*bb q) (bb r*bb s) := by
      unfold bG eT;split_ifs
      --> h✝ : ix r s ≤ ix p q
      --> ⊢ eri (ip (ix p q)) (iq (ix p q)) (ip (ix r s)) (iq (ix r s)) = JJ (bb p * bb q) (bb r * bb s)
      · rw [eri_eq i.1 j.1,i.2,j.2]
      --> h✝¹ : ¬ix r s ≤ ix p q;  h✝ : ix p q ≤ ix r s
      --> ⊢ eri (ip (ix r s)) (iq (ix r s)) (ip (ix p q)) (iq (ix p q)) = JJ (bb p * bb q) (bb r * bb s)
      · rw [eri_eq j.1 i.1,i.2,j.2]
        --> ⊢ JJ (bb r * bb s) (bb p * bb q) = JJ (bb p * bb q) (bb r * bb s)
        exact (posKernel_coulomb (u:=fun f:{f:Space → ℝ//Rapid f}=>f.1) (·.2)).symm ⟨_,rr r c s d⟩ ⟨_,rr p a q b⟩
      --> h✝¹ : ¬ix r s ≤ ix p q;  h✝ : ¬ix p q ≤ ix r s  ⊢ 0 = JJ (bb p * bb q) (bb r * bb s)
      · omega
    rw [e]
    --> ⊢ Tendsto (fun n => JJ (F p n * F q n) (F r n * F s n)) atTop (𝓝 (JJ (bb p * bb q) (bb r * bb s)))
    exact JJ_lim ((A p a).value.mul (A q b).value) ((A r c).value.mul (A s d).value) (rr p a q b) (rr r c s d)
  have l2 (p q):=(lP p q).add (lP p q)
  --> l2 : ∀ (p q : ℕ), Tendsto (fun x => P x p q + P x p q) atTop (𝓝 (bP p q + bP p q))
  have E:=((su fun p a=>su fun q b=>(l2 p q).mul (lH p a q b)).const_add enn).add ((su fun p a=>su fun q b=>su fun r c=>su fun s d=>((((l2 p q).mul (l2 r s)).sub ((lP p s).mul (lP q r))).sub ((lP p s).mul (lP q r))).mul (lG p a q b r c s d)).div_const 2)
  obtain ⟨n,e,w⟩:=((E.eventually_lt_const h4).and (eventually_all.2 fun i:Fin 17=>(lW i i.2 i).eventually_const_lt (h2 i i.2))).exists
  --> n : ℕ
  --> e : enn + ∑ i ∈ range 127, ∑ i_1 ∈ range 127, (P n i i_1 + P n i i_1) * form₁ (fun y => -VV y) (F i n) (F i_1 n) + (∑ i ∈ range 127, ∑ i_1 ∈ range 127, ∑ i_2 ∈ range 127, ∑ i_3 ∈ range 127, ((P n i i_1 + P n i i_1) * (P n i_2 i_3 + P n i_2 i_3) - P n i i_3 * P n i_1 i_2 - P n i i_3 * P n i_1 i_2) * JJ (F i n * F i_1 n) (F i_2 n * F i_3 n)) / 2 < -292.91
  --> w : ∀ (i : Fin 17), 0 < GW (S n) ↑i ↑i
  have T (p) (h:p<127):Trial (F p n):=((A p h).test n).trial
  have O:Orbitals 17 (combine 127 (F · n) (u n)):=orbitals_of_gramSchmidt T (S n) bC (GW (S n)) (fun _ _ _ _=>rfl) (fun j _ i _=>by rw [GW,sum_range (n:=i)]) (fun i p=>by simp only [u];rw [GU,sum_range]) (fun i h=>w ⟨i,h⟩)
  refine ⟨fun i=>combine 127 (F · n) (u n) i,⟨fun i=>?_,fun i j=>by simpa only [Fin.val_inj] using O.2 i i.2 j j.2⟩,?_⟩
  --> i : Fin 17
  --> ⊢ ContDiff ℝ (↑⊤) ((fun i => combine 127 (fun x => F x n) (u n) ↑i) i) ∧ HasCompactSupport ((fun i => combine 127 (fun x => F x n) (u n) ↑i) i)
  · have:Test (combine 127 (F · n) (u n) i):=Test.sum _ fun p h=>by have:=(A p (mem_range.1 h)).test n;/-> p : ℕ;  h : p ∈ range 127;  this : Test (F p n)  ⊢ Test fun x => u n (↑i) p * (fun x => F x n) p x -/ fun_prop
    exact ⟨this.1,this.2⟩
  --> ⊢ (hartreeFock nuclei (fun i => combine 127 (fun x => F x n) (u n) ↑i) fun i => combine 127 (fun x => F x n) (u n) ↑i) < -292.91
  · rw [hf_eq O O,(elements_molecule 34 17 nuclei).density (P:=P n) (Q:=P n) T O O rfl (fun _ _=>rfl) (fun _ _=>rfl),enn_eq]
    --> ⊢ enn + ∑ p ∈ range 127, ∑ q ∈ range 127, (P n p q + P n p q) * form₁ (fun y => -(List.map (fun n => n.1 / ‖y - n.2‖) nuclei).sum) (F p n) (F q n) + (∑ p ∈ range 127, ∑ q ∈ range 127, ∑ r ∈ range 127, ∑ s ∈ range 127, ((P n p q + P n p q) * (P n r s + P n r s) - P n p s * P n q r - P n p s * P n q r) * ∫ (y : Space) (z : Space), (F p n * F q n) y * (F r n * F s n) z / ‖y - z‖) / 2 < -292.91
    exact e
end

-- Module L
def L.Facts : Prop :=
  (∀ «a» : ℕ, «a» < (7 : ℕ) → (∀ «j» : ℕ, «j» < (6 : ℕ) → (((0 : ℝ) ≤ (Numerics.«wc» «a» «j»)) ∧ (((0 : ℝ) < (Numerics.«wz» «a» «j»)) ∧ (((0 : ℝ) ≤ (Numerics.«wa» «a» «j» (0 : ℕ))) ∧ (((0 : ℝ) ≤ (Numerics.«wa» «a» «j» (1 : ℕ))) ∧ (((0 : ℝ) ≤ (Numerics.«wa» «a» «j» (2 : ℕ))) ∧ … (the rest restates the numerics in Lean)
section
open QM Numerics Finset
set_option maxHeartbeats 2000000
lemma sof_eq (v r):sof v r=softCoulomb (1/√v) r := by rw [softCoulomb_eq_boys];rfl
lemma mm_le {c x y z:ℝ} (a:x ≤ z) (b:z ≤ y):mm c x y ≤ c*z := by
  unfold mm;rcases le_total 0 c with h|h
  · exact min_le_of_left_le (by nlinarith)
  · exact min_le_of_right_le (by nlinarith)
lemma sv_le (i) {l r:ℝ} (a:0 ≤ l) (b:l ≤ r):sv i r ≤ sv i l :=
  mul_le_mul_of_nonneg_left (boys_antitone 0 (by gcongr)) (by positivity)
lemma sv_far (i) {r:ℝ} (b:8 ≤ r):8*sv i 8 ≤ r*sv i r ∧ r*sv i r ≤ 1 := by
  have e (m r:ℝ):r*softCoulomb m r=softCoulomb (m*r) 1 := by
    have:=intervalIntegral.smul_integral_comp_mul_right (a:=0) (b:=m) (fun t:ℝ=>Real.exp (-t^2)) r
    --> this : r • ∫ (x : ℝ) in 0..m, Real.exp (-(x * r) ^ 2) = ∫ (x : ℝ) in 0 * r..m * r, Real.exp (-x ^ 2)
    simp only [smul_eq_mul,zero_mul,mul_pow] at this
    --> this : r * ∫ (x : ℝ) in 0..m, Real.exp (-(x ^ 2 * r ^ 2)) = ∫ (x : ℝ) in 0..m * r, Real.exp (-x ^ 2)
    simp only [softCoulomb,one_pow,mul_one,neg_mul,← this];/-> ⊢ r * (2 / √Real.pi * ∫ (t : ℝ) in 0..m, Real.exp (-(t ^ 2 * r ^ 2))) = 2 / √Real.pi * (r * ∫ (x : ℝ) in 0..m, Real.exp (-(x ^ 2 * r ^ 2))) -/ ring
  simp only [sv,sof_eq];constructor
  --> ⊢ 8 * softCoulomb (1 / √(par 0 + cv i)) 8 ≤ r * softCoulomb (1 / √(par 0 + cv i)) r
  · rw [e,e];/-> ⊢ softCoulomb (1 / √(par 0 + cv i) * 8) 1 ≤ softCoulomb (1 / √(par 0 + cv i) * r) 1 -/ exact softCoulomb_mono _ (by gcongr)
  --> ⊢ r * softCoulomb (1 / √(par 0 + cv i)) r ≤ 1
  · exact (le_div_iff₀' (by linarith)).1 (softCoulomb_le _ (by linarith))
noncomputable def ff (a t:ℕ) (r:ℝ):ℝ := if t=0 then ow a r else ∑ j∈range 6,wp a j r r*ww a j r+nu a r/r+∑ k∈range 5,cq (a*5+k)*sv (a*5+k) r
lemma bin_le (H:L.Facts) {a} (ha:a<7) (t i:ℕ) {r:ℝ} (p:0<r) (l:(i:ℝ)/8000 ≤ r) (u:i<64000 → r ≤ (i+2)/8000):bin0 a t i ≤ ff a t r := by
  have W (j) (h:j∈range 6):=H.1 a ha j (mem_range.1 h)
  --> W : ∀ j ∈ range 6, 0 ≤ wc a j ∧ 0 < wz a j ∧ 0 ≤ wa a j 0 ∧ 0 ≤ wa a j 1 ∧ 0 ≤ wa a j 2 ∧ 0 ≤ wa a j 3 ∧ 1 ≤ g1 a j 64 ∧ wb a j ≤ 119 ∧ wn a j < 3
  have w (j) (h:j∈range 6) {l r:ℝ} (p:0 ≤ l) (b:l ≤ r):ww a j r ≤ ww a j l := by
    obtain ⟨_,_,_,_,_,_,_⟩:=W j h
    --> left✝⁵ : 0 ≤ wc a j;  left✝⁴ : 0 < wz a j;  left✝³ : 0 ≤ wa a j 0;  left✝² : 0 ≤ wa a j 1
    --> left✝¹ : 0 ≤ wa a j 2;  left✝ : 0 ≤ wa a j 3;  right✝ : 1 ≤ g1 a j 64 ∧ wb a j ≤ 119 ∧ wn a j < 3
    unfold ww g0;/-> ⊢ wc a j * Real.exp (-(wa a j 0 * r ^ 2 + wa a j 1 * (r ^ 2) ^ 2 + wa a j 2 * (r ^ 2) ^ 3 + wa a j 3 * (r ^ 2) ^ 4)) ^ 2 ≤ wc a j * Real.exp (-(wa a j 0 * l ^ 2 + wa a j 1 * (l ^ 2) ^ 2 + wa a j 2 * (l ^ 2) ^ 3 + wa a j 3 * (l ^ 2) ^ 4)) ^ 2 -/ gcongr
  have l0:0 ≤ (i:ℝ)/8000:=by positivity
  unfold bin0 ff;split_ifs with ht hi
  --> ht : t = 0  ⊢ ow a (↑i / 8000) ≤ ow a r
  · exact neg_le_neg (sum_le_sum fun j h=>w j h l0 l)
  --> ht : ¬t = 0;  hi : i < 64000
  --> ⊢ enc a i (↑i / 8000) ((↑i + 2) / 8000) ≤ ∑ j ∈ range 6, wp a j r r * ww a j r + nu a r / r + ∑ k ∈ range 5, cq (a * 5 + k) * sv (a * 5 + k) r
  · have u:=u hi
    --> u : r ≤ (↑i + 2) / 8000
    refine add_le_add (add_le_add (sum_le_sum fun j h=>?_) ?_) (sum_le_sum fun k _=>mm_le (sv_le _ p.le u) (sv_le _ l0 l))
    --> j : ℕ;  h : j ∈ range 6
    --> ⊢ mm (wp a j (↑i / 8000) ((↑i + 2) / 8000)) (ww a j ((↑i + 2) / 8000)) (ww a j (↑i / 8000)) ≤ wp a j r r * ww a j r
    · obtain ⟨_,_,_,_,_,_,_⟩:=W j h
      --> left✝⁵ : 0 ≤ wc a j;  left✝⁴ : 0 < wz a j;  left✝³ : 0 ≤ wa a j 0;  left✝² : 0 ≤ wa a j 1
      --> left✝¹ : 0 ≤ wa a j 2;  left✝ : 0 ≤ wa a j 3;  right✝ : 1 ≤ g1 a j 64 ∧ wb a j ≤ 119 ∧ wn a j < 3
      refine (mm_le (w j h p.le u) (w j h l0 l)).trans (mul_le_mul_of_nonneg_right ?_ (by unfold ww;/-> ⊢ 0 ≤ wc a j * Real.exp (-g0 a j (r ^ 2)) ^ 2 -/ positivity))
      --> ⊢ wp a j (↑i / 8000) ((↑i + 2) / 8000) ≤ wp a j r r
      unfold wp g1 g2;gcongr
    --> ⊢ (if i = 0 then nu a ((↑i + 2) / 8000) / ((↑i + 2) / 8000) else mm (nu a ((↑i + 2) / 8000)) (1 / ((↑i + 2) / 8000)) (1 / (↑i / 8000))) ≤ nu a r / r
    · have n:nu a ((i+2)/8000) ≤ nu a r:=sub_le_sub_right (sum_le_sum fun j h=>mul_le_mul_of_nonneg_left (w j h p.le u) (W j h).2.1.le) _
      refine le_trans ?_ (div_le_div_of_nonneg_right n p.le)
      --> ⊢ … ≤ nu a ((↑i + 2) / 8000) / r
      split_ifs with z
      --> z : i = 0  ⊢ nu a ((↑i + 2) / 8000) / ((↑i + 2) / 8000) ≤ nu a ((↑i + 2) / 8000) / r
      · exact div_le_div_of_nonneg_left (by simpa [z] using (H.2.2.1 a ha).1) p u
      --> z : ¬i = 0
      --> ⊢ mm (nu a ((↑i + 2) / 8000)) (1 / ((↑i + 2) / 8000)) (1 / (↑i / 8000)) ≤ nu a ((↑i + 2) / 8000) / r
      · exact (mm_le (z:=1/r) (by gcongr) (by gcongr)).trans (by rw [mul_one_div])
  --> ht : ¬t = 0;  hi : ¬i < 64000
  --> ⊢ far a ≤ ∑ j ∈ range 6, wp a j r r * ww a j r + nu a r / r + ∑ k ∈ range 5, cq (a * 5 + k) * sv (a * 5 + k) r
  · have:(64000:ℝ) ≤ i:=by exact_mod_cast not_lt.1 hi
    have e:8 ≤ r:=by linarith
    have s:64 ≤ r^2:=by nlinarith
    have A:0 ≤ ∑ j∈range 6,wp a j r r*ww a j r:=sum_nonneg fun j h=>by
      --> j : ℕ;  h : j ∈ range 6  ⊢ 0 ≤ wp a j r r * ww a j r
      obtain ⟨_,_,_,_,_,_,g,b,_⟩:=W j h
      --> left✝⁵ : 0 ≤ wc a j;  left✝⁴ : 0 < wz a j;  left✝³ : 0 ≤ wa a j 0;  left✝² : 0 ≤ wa a j 1
      --> left✝¹ : 0 ≤ wa a j 2;  left✝ : 0 ≤ wa a j 3;  g : 1 ≤ g1 a j 64;  b : wb a j ≤ 119
      --> right✝ : wn a j < 3
      refine mul_nonneg ?_ (by unfold ww;positivity)
      --> ⊢ 0 ≤ wp a j r r
      have g:1 ≤ g1 a j (r^2):=g.trans (by unfold g1;/-> ⊢ wa a j 0 + 2 * wa a j 1 * 64 + 3 * wa a j 2 * 64 ^ 2 + 4 * wa a j 3 * 64 ^ 3 ≤ wa a j 0 + 2 * wa a j 1 * r ^ 2 + 3 * wa a j 2 * (r ^ 2) ^ 2 + 4 * wa a j 3 * (r ^ 2) ^ 3 -/ gcongr)
      have k:0 ≤ 9*g1 a j (r^2)-g2 a j (r^2):=by unfold g1 g2;ring_nf;/-> ⊢ 0 ≤ wa a j 0 * 6 + wa a j 1 * r ^ 2 * 8 + r ^ 4 * wa a j 2 * 6 -/ positivity
      unfold wp;/-> ⊢ 0 ≤ 2 * r ^ 2 * g1 a j (r ^ 2) ^ 2 - g2 a j (r ^ 2) - wb a j -/ nlinarith only [g,b,k,mul_le_mul_of_nonneg_right s (sq_nonneg (g1 a j (r^2)))]
    have B:0 ≤ ∑ j∈range 6,wz a j*ww a j r:=sum_nonneg fun j h=>by
      --> j : ℕ;  h : j ∈ range 6  ⊢ 0 ≤ wz a j * ww a j r
      obtain ⟨_,_,_⟩:=W j h;unfold ww;/-> left✝¹ : 0 ≤ wc a j;  left✝ : 0 < wz a j;  right✝ : 0 ≤ wa a j 0 ∧ 0 ≤ wa a j 1 ∧ 0 ≤ wa a j 2 ∧ 0 ≤ wa a j 3 ∧ 1 ≤ g1 a j 64 ∧ wb a j ≤ 119 ∧ wn a j < 3  ⊢ 0 ≤ wz a j * (wc a j * Real.exp (-g0 a j (r ^ 2)) ^ 2) -/ positivity
    have C:∑ k∈range 5,mm (cq (a*5+k)) (8*sv (a*5+k) 8) 1 ≤ r*∑ k∈range 5,cq (a*5+k)*sv (a*5+k) r := by
      rw [mul_sum];/-> ⊢ … ≤ ∑ i ∈ range 5, r * (cq (a * 5 + i) * sv (a * 5 + i) r) -/ exact sum_le_sum fun k _=>(mm_le (sv_far _ e).1 (sv_far _ e).2).trans_eq (by ring)
    refine (mm_le (z:=1/r) (by positivity) (by gcongr)).trans ?_
    --> ⊢ (-nZ a + ∑ k ∈ range 5, mm (cq (a * 5 + k)) (8 * sv (a * 5 + k) 8) 1) * (1 / r) ≤ …
    rw [mul_one_div,div_le_iff₀ p,add_mul,add_mul,div_mul_cancel₀ _ p.ne',nu]
    --> ⊢ -nZ a + … ≤ (∑ j ∈ range 6, wp a j r r * ww a j r) * r + (∑ j ∈ range 6, wz a j * ww a j r - nZ a) + (∑ k ∈ range 5, cq (a * 5 + k) * sv (a * 5 + k) r) * r
    linarith [mul_nonneg A p.le]
lemma rm_le (H:L.Facts) {a} (ha:a<7) (t) {r:ℝ} (p:0<r) (l:ℕ):∀ i:ℕ,(i:ℝ) ≤ 8000*r → (i<64000 → 8000*r ≤ i+2^l+1 ∨ 64000 < i+2^l) → rm l a t (min 64000 i) ≤ ff a t r := by
  induction l with
  | zero=>
    --> ⊢ ∀ (i : ℕ), ↑i ≤ 8000 * r → (i < 64000 → 8000 * r ≤ ↑i + 2 ^ 0 + 1 ∨ 64000 < i + 2 ^ 0) → rm 0 a t (min 64000 i) ≤ ff a t r
    intro i b c
    --> i : ℕ;  b : ↑i ≤ 8000 * r;  c : i < 64000 → 8000 * r ≤ ↑i + 2 ^ 0 + 1 ∨ 64000 < i + 2 ^ 0
    rw [rm,if_pos rfl]
    --> ⊢ bin0 a t (min 64000 i) ≤ ff a t r
    refine bin_le H ha _ _ p (by push_cast;linarith [min_le_right (64000:ℝ) i]) fun h=>?_
    --> h : min 64000 i < 64000  ⊢ r ≤ (↑(min 64000 i) + 2) / 8000
    rw [min_eq_right (by omega)]
    --> ⊢ r ≤ (↑i + 2) / 8000
    have:=(c (by omega)).resolve_right (by omega);/-> this : 8000 * r ≤ ↑i + 2 ^ 0 + 1 -/ linarith
  | succ l ih=>
    --> ih : ∀ (i : ℕ), ↑i ≤ 8000 * r → (i < 64000 → 8000 * r ≤ ↑i + 2 ^ l + 1 ∨ 64000 < i + 2 ^ l) → rm l a t (min 64000 i) ≤ ff a t r
    --> ⊢ ∀ (i : ℕ), ↑i ≤ 8000 * r → (i < 64000 → 8000 * r ≤ ↑i + 2 ^ (l + 1) + 1 ∨ 64000 < i + 2 ^ (l + 1)) → rm (l + 1) a t (min 64000 i) ≤ ff a t r
    intro i b c
    --> i : ℕ;  b : ↑i ≤ 8000 * r;  c : i < 64000 → 8000 * r ≤ ↑i + 2 ^ (l + 1) + 1 ∨ 64000 < i + 2 ^ (l + 1)
    rw [rm,if_neg (by omega),Nat.add_sub_cancel]
    --> ⊢ min (rm l a t (min 64000 i)) (rm l a t (min 64000 (min 64000 i + 2 ^ l))) ≤ ff a t r
    by_cases h:i<64000 → 8000*r ≤ i+2^l+1
    --> h : i < 64000 → 8000 * r ≤ ↑i + 2 ^ l + 1
    · exact min_le_of_left_le (ih i b fun k=>.inl (h k))
    --> h : ¬(i < 64000 → 8000 * r ≤ ↑i + 2 ^ l + 1)
    push Not at h
    --> h : i < 64000 ∧ ↑i + 2 ^ l + 1 < 8000 * r
    rw [min_eq_right h.1.le]
    --> ⊢ min (rm l a t i) (rm l a t (min 64000 (i + 2 ^ l))) ≤ ff a t r
    exact min_le_of_right_le (ih _ (by push_cast;linarith) fun _=>(c h.1).imp (fun k=>by push_cast;rw [pow_succ] at k;linarith) (by omega))
lemma ds_eq (x y):(ds x y:ℝ)=((x:ℝ)-y)^2 := by
  rcases le_total x y with h|h <;> simp [ds,Nat.sub_eq_zero_of_le h,Nat.cast_sub h] <;> ring
def Ins (l x:ℕ) (v:ℝ):Prop := |8000*v+131072-(x+2^l)| ≤ 2^l
lemma qu_le (H:L.Facts) {a} (ha:a<7) (t) {v:Space} (p:0<‖v-nR a‖) {l x y z} (X:Ins l x (v 0)) (Y:Ins l y (v 1)) (Z:Ins l z (v 2)):qu l a t (ds (x+2^l) (XI a 0)+ds (y+2^l) (XI a 1)+ds (z+2^l) (XI a 2)) ≤ ff a t ‖v-nR a‖ := by
  let w:Space:=!₂[x+2^l-XI a 0,y+2^l-XI a 1,z+2^l-XI a 2]
  generalize e:ds _ _+ds _ _+ds _ _=d
  --> d : ℕ;  e : ds (x + 2 ^ l) (XI a 0) + ds (y + 2 ^ l) (XI a 1) + ds (z + 2 ^ l) (XI a 2) = d
  --> ⊢ qu l a t d ≤ ff a t ‖v - nR a‖
  have n:‖w‖^2=d:=by simp [← e,ds_eq,EuclideanSpace.norm_sq_eq,Fin.sum_univ_three,w]
  have o:(1:ℝ) ≤ 2^l:=one_le_pow₀ (by norm_num)
  have c {x v} (X:Ins l x v) (k) (h:k<3):(8000*(v-nX a k)-(x+2^l-XI a k))^2 ≤ (1.1*2^l:ℝ)^2 := by
    have b:=abs_le.1 (H.2.2.2.1 a ha k h).1
    --> b : -1e-2 ≤ 8000 * nX a k + 131072 - ↑(XI a k) ∧ 8000 * nX a k + 131072 - ↑(XI a k) ≤ 1e-2
    have c:=abs_le.1 X
    --> c : -2 ^ l ≤ 8000 * v + 131072 - (↑x + 2 ^ l) ∧ 8000 * v + 131072 - (↑x + 2 ^ l) ≤ 2 ^ l
    apply sq_le_sq' <;> linarith
  have b:‖(8000:ℝ)•(v-nR a)-w‖ ≤ 2*2^l := by
    apply le_of_sq_le_sq _ (by positivity)
    --> ⊢ ‖8000 • (v - nR a) - w‖ ^ 2 ≤ (2 * 2 ^ l) ^ 2
    simp [EuclideanSpace.norm_sq_eq,Fin.sum_univ_three,w,nR]
    --> ⊢ (8000 * (v.ofLp 0 - nX a 0) - (↑x + 2 ^ l - ↑(XI a 0))) ^ 2 + (8000 * (v.ofLp 1 - nX a 1) - (↑y + 2 ^ l - ↑(XI a 1))) ^ 2 + (8000 * (v.ofLp 2 - nX a 2) - (↑z + 2 ^ l - ↑(XI a 2))) ^ 2 ≤ (2 * 2 ^ l) ^ 2
    linarith [c X 0 (by omega),c Y 1 (by omega),c Z 2 (by omega),sq_nonneg ((2:ℝ)^l)]
  have b:=abs_le.1 ((abs_norm_sub_norm_le _ _).trans b)
  --> b : -(2 * 2 ^ l) ≤ ‖8000 • (v - nR a)‖ - ‖w‖ ∧ ‖8000 • (v - nR a)‖ - ‖w‖ ≤ 2 * 2 ^ l
  rw [norm_smul,Real.norm_ofNat] at b
  --> b : -(2 * 2 ^ l) ≤ 8000 * ‖v - nR a‖ - ‖w‖ ∧ 8000 * ‖v - nR a‖ - ‖w‖ ≤ 2 * 2 ^ l
  unfold qu;generalize isq _ _ _=s
  --> s : ℕ  ⊢ qu2 l a t d s ≤ ff a t ‖v - nR a‖
  unfold qu2;split_ifs with h
  --> h : s * s ≤ d ∧ d ≤ (s + 1) * (s + 1)
  --> ⊢ rm (l + 2) a t (min 64000 (s - 2 * 2 ^ l)) ≤ ff a t ‖v - nR a‖
  · rify at h
    --> h : ↑s * ↑s ≤ ↑d ∧ ↑d ≤ (↑s + 1) * (↑s + 1)
    have A:s ≤ ‖w‖:=le_of_sq_le_sq (by linarith) (by positivity)
    have B:‖w‖ ≤ s+1:=le_of_sq_le_sq (by linarith) (by positivity)
    refine rm_le H ha t p _ _ ?_ fun _=>.inl ?_
    --> ⊢ ↑(s - 2 * 2 ^ l) ≤ 8000 * ‖v - nR a‖
    all_goals
      rcases le_total s (2*2^l) with k|k
      · rw [Nat.sub_eq_zero_of_le k];rify at k;push_cast;linarith [pow_add (2:ℝ) l 2]
      · push_cast [Nat.cast_sub k];linarith [pow_add (2:ℝ) l 2]
  --> h : ¬(s * s ≤ d ∧ d ≤ (s + 1) * (s + 1))  ⊢ rm 19 a t 0 ≤ ff a t ‖v - nR a‖
  · simpa using rm_le H ha t p 19 0 (by simp) fun _=>.inr (by norm_num)
lemma point (H:L.Facts) (t) (ht:t<2) {v:Space} (p:∀ a,0<‖v-nR a‖):lev t ≤ ∑ a∈range 7,ff a t ‖v-nR a‖ := by
  have sp {l x v} (h:Ins (l+1) x v):∃ i∈range 2,Ins l (x+i*2^(l+1)) v := by
    simp only [Ins,abs_le,pow_succ] at h ⊢
    --> h : -(2 ^ l * 2) ≤ 8000 * v + 131072 - (↑x + 2 ^ l * 2) ∧ 8000 * v + 131072 - (↑x + 2 ^ l * 2) ≤ 2 ^ l * 2
    --> ⊢ ∃ i ∈ range 2, -2 ^ l ≤ 8000 * v + 131072 - (↑(x + i * (2 ^ l * 2)) + 2 ^ l) ∧ 8000 * v + 131072 - (↑(x + i * (2 ^ l * 2)) + 2 ^ l) ≤ 2 ^ l
    rcases le_total (8000*v+131072) (x+2^l*2) with k|k
    --> k : 8000 * v + 131072 ≤ ↑x + 2 ^ l * 2
    · refine ⟨0,by simp,?_,?_⟩ <;> push_cast <;> linarith
    --> k : ↑x + 2 ^ l * 2 ≤ 8000 * v + 131072
    · refine ⟨1,by simp,?_,?_⟩ <;> push_cast <;> linarith
  by_contra N
  --> N : ¬lev t ≤ ∑ a ∈ range 7, ff a t ‖v - nR a‖  ⊢ False
  have O (l):∀ x y z,Ins l x (v 0) → Ins l y (v 1) → Ins l z (v 2) → oct l t x y z≠0 := by
    induction l using Nat.strong_induction_on with | _ l ih=>
    --> ih : ∀ m < l, ∀ (x y z : ℕ), Ins m x (v.ofLp 0) → Ins m y (v.ofLp 1) → Ins m z (v.ofLp 2) → oct m t x y z ≠ 0
    intro x y z X Y Z
    --> x y z : ℕ;  X : Ins l x (v.ofLp 0);  Y : Ins l y (v.ofLp 1);  Z : Ins l z (v.ofLp 2)
    rw [oct,if_neg fun h=>N ((le_of_lt h).trans (sum_le_sum fun a h=>qu_le H (mem_range.1 h) t (p a) X Y Z))]
    --> ⊢ (if l = 0 then 1 else ∑ i ∈ range 2, ∑ j ∈ range 2, ∑ k ∈ range 2, oct (l - 1) t (x + i * 2 ^ l) (y + j * 2 ^ l) (z + k * 2 ^ l)) ≠ 0
    rcases l with _|l
    --> ih : ∀ m < 0, ∀ (x y z : ℕ), Ins m x (v.ofLp 0) → Ins m y (v.ofLp 1) → Ins m z (v.ofLp 2) → oct m t x y z ≠ 0
    --> X : Ins 0 x (v.ofLp 0);  Y : Ins 0 y (v.ofLp 1);  Z : Ins 0 z (v.ofLp 2)
    --> ⊢ (if 0 = 0 then 1 else ∑ i ∈ range 2, ∑ j ∈ range 2, ∑ k ∈ range 2, oct (0 - 1) t (x + i * 2 ^ 0) (y + j * 2 ^ 0) (z + k * 2 ^ 0)) ≠ 0
    · simp
    --> ih : ∀ m < l + 1, ∀ (x y z : ℕ), Ins m x (v.ofLp 0) → Ins m y (v.ofLp 1) → Ins m z (v.ofLp 2) → oct m t x y z ≠ 0
    --> X : Ins (l + 1) x (v.ofLp 0);  Y : Ins (l + 1) y (v.ofLp 1);  Z : Ins (l + 1) z (v.ofLp 2)
    --> ⊢ (if l + 1 = 0 then 1 else ∑ i ∈ range 2, ∑ j ∈ range 2, ∑ k ∈ range 2, oct (l + 1 - 1) t (x + i * 2 ^ (l + 1)) (y + j * 2 ^ (l + 1)) (z + k * 2 ^ (l + 1))) ≠ 0
    obtain ⟨i,a,X⟩:=sp X;obtain ⟨j,b,Y⟩:=sp Y;obtain ⟨k,c,Z⟩:=sp Z
    --> i : ℕ;  a : i ∈ range 2;  X : Ins l (x + i * 2 ^ (l + 1)) (v.ofLp 0);  j : ℕ;  b : j ∈ range 2
    --> Y : Ins l (y + j * 2 ^ (l + 1)) (v.ofLp 1);  k : ℕ;  c : k ∈ range 2
    --> Z : Ins l (z + k * 2 ^ (l + 1)) (v.ofLp 2)
    rw [if_neg (by omega)];intro h;simp only [sum_eq_zero_iff] at h
    --> h : ∀ i ∈ range 2, ∀ i_1 ∈ range 2, ∀ i_2 ∈ range 2, oct (l + 1 - 1) t (x + i * 2 ^ (l + 1)) (y + i_1 * 2 ^ (l + 1)) (z + i_2 * 2 ^ (l + 1)) = 0
    --> ⊢ False
    exact ih l (by omega) _ _ _ X Y Z (h i a j b k c)
  have F:=H.2.2.2.2.1 t ht
  --> F : lev t ≤ ∑ a ∈ range 7, bin0 a t 64000 ∧ oct 17 t 0 0 0 = 0
  have I (k:Fin 3):Ins 17 0 (v k) := by
    by_contra c
    --> c : ¬Ins 17 0 (v.ofLp k)  ⊢ False
    refine N (F.1.trans (sum_le_sum fun a h=>bin_le H (mem_range.1 h) _ _ (p a) ?_ (by simp)))
    --> a : ℕ;  h : a ∈ range 7  ⊢ ↑64000 / 8000 ≤ ‖v - nR a‖
    have b:=abs_le.1 (H.2.2.2.1 a (mem_range.1 h) k k.2).2
    --> b : -3 ≤ nX a ↑k ∧ nX a ↑k ≤ 3
    have e:nR a k=nX a k:=by fin_cases k <;> rfl
    have d:=PiLp.norm_apply_le (v-nR a) k
    --> d : ‖(v - nR a).ofLp k‖ ≤ ‖v - nR a‖
    simp only [PiLp.sub_apply,e,Real.norm_eq_abs,abs_le] at d
    --> d : -‖v - nR a‖ ≤ v.ofLp k - nX a ↑k ∧ v.ofLp k - nX a ↑k ≤ ‖v - nR a‖
    contrapose! c
    --> c : ‖v - nR a‖ < ↑64000 / 8000  ⊢ Ins 17 0 (v.ofLp k)
    rw [Ins,abs_le];push_cast at c ⊢;/-> c : ‖v - nR a‖ < 64000 / 8000  ⊢ -2 ^ 17 ≤ 8000 * v.ofLp k + 131072 - (0 + 2 ^ 17) ∧ 8000 * v.ofLp k + 131072 - (0 + 2 ^ 17) ≤ 2 ^ 17 -/ constructor <;> linarith
  exact O _ _ _ _ (I 0) (I 1) (I 2) F.2
end

-- Module W
section
open QM Numerics Finset
set_option maxHeartbeats 2000000
noncomputable def chi (a j:ℕ) (x:Space):ℝ:=Real.exp (-g0 a j (‖x-nR a‖^2))
lemma chi_s (a j):ContDiff ℝ (⊤:ℕ∞) (chi a j) :=
  ContDiff.comp (g:=fun s=>Real.exp (-g0 a j s)) (by unfold g0;fun_prop) ((contDiff_id.sub contDiff_const).norm_sq ℝ)
lemma chi_l (a j x):∑ k,pd (unit k) (pd (unit k) (chi a j)) x=2*(wp a j ‖x-nR a‖ ‖x-nR a‖+wb a j)*chi a j x := by
  obtain ⟨s,e⟩:∃ s:Space → ℝ,∀ x,‖x-nR a‖^2=s x:=⟨_,fun _=>rfl⟩
  have d:Differentiable ℝ s:=by rw [← funext e];/-> ⊢ Differentiable ℝ fun x => ‖x - nR a‖ ^ 2 -/ exact (differentiable_id.sub_const _).norm_sq ℝ
  have p (k x):pd (unit k) s x=2*(x k-nR a k):=by rw [← funext e,pd_norm_sq]
  have q (k):pd (unit k) (chi a j)=fun x=> -2*(x k-nR a k)*g1 a j (s x)*Real.exp (-g0 a j (s x)) := by
    ext x;unfold chi;simp only [e,g0,g1]
    --> ⊢ pd (unit k) (fun x => Real.exp (-(wa a j 0 * s x + wa a j 1 * s x ^ 2 + wa a j 2 * s x ^ 3 + wa a j 3 * s x ^ 4))) x = -2 * (x.ofLp k - (nR a).ofLp k) * (wa a j 0 + 2 * wa a j 1 * s x + 3 * wa a j 2 * s x ^ 2 + 4 * wa a j 3 * s x ^ 3) * Real.exp (-(wa a j 0 * s x + wa a j 1 * s x ^ 2 + wa a j 2 * s x ^ 3 + wa a j 3 * s x ^ 4))
    simp (disch:=fun_prop) only [pd_exp,pd_neg,pd_add,pd_mul,pd_const,pd_pow,p]
    --> ⊢ … * -(0 * s x + wa a j 0 * (2 * (x.ofLp k - (nR a).ofLp k)) + (0 * s x ^ 2 + wa a j 1 * (↑2 * s x ^ (2 - 1) * (2 * (x.ofLp k - (nR a).ofLp k)))) + (0 * s x ^ 3 + wa a j 2 * (↑3 * s x ^ (3 - 1) * (2 * (x.ofLp k - (nR a).ofLp k)))) + (0 * s x ^ 4 + wa a j 3 * (↑4 * s x ^ (4 - 1) * (2 * (x.ofLp k - (nR a).ofLp k))))) = …
    norm_num;ring
  simp only [q,chi,wp,e,g0,g1,g2]
  simp (disch:=fun_prop) only [pd_exp,pd_neg,pd_add,pd_sub,pd_coord,pd_mul,pd_const,pd_pow,p]
  have n:s x=∑ k,(x k-nR a k)^2:=by simp [← e,EuclideanSpace.norm_sq_eq]
  simp only [Fin.sum_univ_three,if_true] at n ⊢
  --> n : s x = (x.ofLp 0 - (nR a).ofLp 0) ^ 2 + (x.ofLp 1 - (nR a).ofLp 1) ^ 2 + (x.ofLp 2 - (nR a).ofLp 2) ^ 2
  --> ⊢ (long)
  generalize Real.exp _=E
  --> E : ℝ  ⊢ (long)
  linear_combination (norm:=(simp only [g1];push_cast;ring)) -4*E*(g1 a j (s x)^2-(2*wa a j 1+6*wa a j 2*s x+12*wa a j 3*s x^2))*n
noncomputable def dep (a j:ℕ) (q:ℕ×ℤ×ℕ):=bohrLevel (wz a j) (wn a j)-bohrLevel (wz a j) (q.2.2+q.1)
noncomputable def orb (a j q x):=chi a j x*hydrogenState (wz a j) q (x-nR a)
noncomputable def loc (a j) (u:Space → ℝ) (x):=chi a j x^2*(gradSq u x/2-(wp a j ‖x-nR a‖ ‖x-nR a‖+wz a j/‖x-nR a‖)*u x^2)
lemma win (a j) (z:0<wz a j) {u} (hu:Test u):Integrable (loc a j u) ∧ 0 ≤ (∫ x,loc a j u x)+∑ q∈hydrogenShells (wn a j),dep a j q*(∫ x,orb a j q x*u x)^2 := by
  have s:=chi_s a j
  --> s : ContDiff ℝ (↑⊤) (chi a j)
  let f:=fun x=>chi a j x*u x
  have t:Test f:=⟨s.mul hu.1,hu.2.mul_left⟩
  have D {g:Space → ℝ} (h:ContDiff ℝ (⊤:ℕ∞) g) (v):ContDiff ℝ (⊤:ℕ∞) (pd v g):=(h.fderiv_right (by simp)).clm_apply contDiff_const
  have A (k):Integrable fun x=>chi a j x^2*pd (unit k) u x^2:=Test.integrable_mul (by simp only [sq];fun_prop) (s.continuous.pow 2)
  have B (k):Integrable fun x=>chi a j x*pd (unit k) (pd (unit k) (chi a j)) x*u x^2:=Test.integrable_mul (by simp only [sq];fun_prop) (s.mul (D (D s _) _)).continuous
  let g k x:=chi a j x^2*pd (unit k) u x^2-chi a j x*pd (unit k) (pd (unit k) (chi a j)) x*u x^2
  have G (k):Integrable (g k):=(A k).sub (B k)
  have I:Integrable fun x=>(∑ k,g k x)/2:=(integrable_finsetSum _ fun k _=>G k).div_const _
  have J:Integrable fun x=> -wz a j/‖x-nR a‖*f x^2:=by clear_value f;fun_prop
  have K:Integrable fun x=>wb a j*f x^2:=by clear_value f;fun_prop
  have e:loc a j u=fun x=>(∑ k,g k x)/2+ -wz a j/‖x-nR a‖*f x^2+wb a j*f x^2 := by
    ext x;simp only [loc,g,f,sum_sub_distrib,← sum_mul,← mul_sum,chi_l,gradSq];/-> x : Space  ⊢ chi a j x ^ 2 * ((∑ k, pd (unit k) u x ^ 2) / 2 - (wp a j ‖x - nR a‖ ‖x - nR a‖ + wz a j / ‖x - nR a‖) * u x ^ 2) = (chi a j x ^ 2 * ∑ k, pd (unit k) u x ^ 2 - chi a j x * (2 * (wp a j ‖x - nR a‖ ‖x - nR a‖ + wb a j) * chi a j x) * u x ^ 2) / 2 + -wz a j / ‖x - nR a‖ * (chi a j x * u x) ^ 2 + wb a j * (chi a j x * u x) ^ 2 -/ ring
  have k:∫ x,∑ k,g k x=∫ x,gradSq f x := by
    unfold gradSq
    --> ⊢ ∫ (x : Space), ∑ k, g k x = ∫ (x : Space), ∑ k, pd (unit k) f x ^ 2
    rw [integral_finsetSum _ fun k _=>G k,integral_finsetSum _ fun k _=>by clear_value f;/-> k : Fin 3;  x✝ : k ∈ univ  ⊢ Integrable (fun x => pd (unit k) f x ^ 2) volume -/ fun_prop]
    --> ⊢ ∑ i, ∫ (a : Space), g i a = ∑ i, ∫ (a : Space), pd (unit i) f a ^ 2
    exact sum_congr rfl fun k _=>(integral_sub (A k) (B k)).trans (integral_pd_mul_sq s hu _).symm
  rw [e];refine ⟨(I.add J).add K,?_⟩
  --> ⊢ 0 ≤ (∫ (x : Space), (fun x => (∑ k, g k x) / 2 + -wz a j / ‖x - nR a‖ * f x ^ 2 + wb a j * f x ^ 2) x) + …
  rw [integral_add (by exact I.add J) K,integral_add I J,integral_div,k,integral_const_mul]
  --> ⊢ 0 ≤ (((∫ (x : Space), gradSq f x) / 2 + ∫ (a_1 : Space), -wz a j / ‖a_1 - nR a‖ * f a_1 ^ 2) + wb a j * ∫ (a : Space), f a ^ 2) + …
  have h:=hydrogen_shells z (nR a) (wn a j) t
  --> h : (bohrLevel (wz a j) (wn a j) * ∫ (x : Space), f x ^ 2) - ∑ q ∈ hydrogenShells (wn a j), (bohrLevel (wz a j) (wn a j) - bohrLevel (wz a j) (q.2.2 + q.1)) * (∫ (x : Space), hydrogenState (wz a j) q (x - nR a) * f x) ^ 2 ≤ form₁ (fun x => -wz a j / ‖x - nR a‖) f f
  rw [form₁_self (by fun_prop) t.trial] at h
  --> h : … ≤ (∫ (x : Space), gradSq f x) / 2 + ∫ (x : Space), -wz a j / ‖x - nR a‖ * f x ^ 2
  have o (q x):orb a j q x*u x=hydrogenState (wz a j) q (x-nR a)*f x:=by simp only [orb,f];/-> ⊢ chi a j x * hydrogenState (wz a j) q (x - nR a) * u x = hydrogenState (wz a j) q (x - nR a) * (chi a j x * u x) -/ ring
  have b:wb a j= -bohrLevel (wz a j) (wn a j):=by unfold wb bohrLevel;/-> ⊢ (wz a j / (↑(wn a j) + 1)) ^ 2 / 2 = -(-(wz a j / (↑(wn a j) + 1)) ^ 2 / 2) -/ ring
  simp only [o,dep,b];/-> ⊢ 0 ≤ (… + -bohrLevel (wz a j) (wn a j) * ∫ (a : Space), f a ^ 2) + ∑ q ∈ hydrogenShells (wn a j), (bohrLevel (wz a j) (wn a j) - bohrLevel (wz a j) (q.2.2 + q.1)) * (∫ (x : Space), hydrogenState (wz a j) q (x - nR a) * f x) ^ 2 -/ linarith
noncomputable def VE (x:Space):=∑ i∈range 35,cq i*softCoulomb (1/√(par 0+cv i)) ‖x-nR (i/5)‖-VV x
@[fun_prop] lemma wVE:Weight VE:=by unfold VE;/-> ⊢ Weight fun x => ∑ i ∈ range 35, cq i * softCoulomb (1 / √(par 0 + cv i)) ‖x - nR (i / 5)‖ - VV x -/ fun_prop
noncomputable def IS:=(range 7×ˢrange 6).sigma fun p=>hydrogenShells (wn p.1 p.2)
lemma oneb (H:L.Facts) (u) (hu:Test u):par 1*∫ x,u x^2 ≤ form₁ VE u u+∑ p∈IS,(wc p.1.1 p.1.2*dep p.1.1 p.1.2 p.2)*(∫ x,orb p.1.1 p.1.2 p.2 x*u x)^2 := by
  have W (p) (h:p∈range 7×ˢrange 6):=H.1 p.1 (by simp at h;omega) p.2 (by simp at h;/-> p : ℕ × ℕ;  h : p.1 < 7 ∧ p.2 < 6  ⊢ p.2 < 6 -/ omega)
  --> W : ∀ p ∈ range 7 ×ˢ range 6, 0 ≤ wc p.1 p.2 ∧ 0 < wz p.1 p.2 ∧ 0 ≤ wa p.1 p.2 0 ∧ 0 ≤ wa p.1 p.2 1 ∧ 0 ≤ wa p.1 p.2 2 ∧ 0 ≤ wa p.1 p.2 3 ∧ 1 ≤ g1 p.1 p.2 64 ∧ wb p.1 p.2 ≤ 119 ∧ wn p.1 p.2 < 3
  have w (p h):=win p.1 p.2 (W p h).2.1 hu
  --> w : ∀ p ∈ range 7 ×ˢ range 6, Integrable (loc p.1 p.2 u) volume ∧ 0 ≤ (∫ (x : Space), loc p.1 p.2 u x) + ∑ q ∈ hydrogenShells (wn p.1 p.2), dep p.1 p.2 q * (∫ (x : Space), orb p.1 p.2 q x * u x) ^ 2
  have I (p h):=(w p h).1.const_mul (wc p.1 p.2)
  --> I : ∀ p ∈ range 7 ×ˢ range 6, Integrable (fun x => wc p.1 p.2 * loc p.1 p.2 u x) volume
  have A:=sum_nonneg fun p h=>mul_nonneg (W p h).1 (w p h).2
  --> A : 0 ≤ ∑ i ∈ range 7 ×ˢ range 6, wc i.1 i.2 * ((∫ (x : Space), loc i.1 i.2 u x) + ∑ q ∈ hydrogenShells (wn i.1 i.2), dep i.1 i.2 q * (∫ (x : Space), orb i.1 i.2 q x * u x) ^ 2)
  have B:∫ x,∑ p∈range 7×ˢrange 6,wc p.1 p.2*loc p.1 p.2 u x ≤ ∫ x,gradSq u x/2+VE x*u x^2-par 1*u x^2 := by
    refine integral_mono_ae (integrable_finsetSum _ I) (by fun_prop) ?_
    --> ⊢ (fun x => …) ≤ᵐ[volume] fun x => …
    filter_upwards [ae_all_iff.2 fun a=>volume.ae_ne (nR a)] with x h
    --> x : Space;  h : ∀ (i : ℕ), x ≠ nR i
    --> ⊢ ∑ p ∈ range 7 ×ˢ range 6, wc p.1 p.2 * loc p.1 p.2 u x ≤ gradSq u x / 2 + VE x * u x ^ 2 - par 1 * u x ^ 2
    have p (a):=norm_sub_pos_iff.2 (h a)
    --> p : ∀ (a : ℕ), 0 < ‖x - nR a‖
    have a:=mul_le_mul_of_nonneg_right (point H 0 (by omega) p) (show 0 ≤ gradSq u x/2 by unfold gradSq;/-> ⊢ 0 ≤ (∑ k, pd (unit k) u x ^ 2) / 2 -/ positivity)
    --> a : lev 0 * (gradSq u x / 2) ≤ (∑ a ∈ range 7, ff a 0 ‖x - nR a‖) * (gradSq u x / 2)
    have b:=mul_le_mul_of_nonneg_right (point H 1 (by omega) p) (sq_nonneg (u x))
    --> b : lev 1 * u x ^ 2 ≤ (∑ a ∈ range 7, ff a 1 ‖x - nR a‖) * u x ^ 2
    simp only [lev,ff,if_true,one_ne_zero,if_false,ow,nu,ww,sv,sof_eq,sum_product,loc,chi,VE,VV_eq,sum_range_succ,sum_range_zero,Nat.reduceMul,Nat.reduceAdd,Nat.reduceDiv] at a b ⊢
    linear_combination a+b
  rw [integral_finsetSum _ I,integral_sub (by fun_prop) (by fun_prop),integral_add (by fun_prop) (by fun_prop)] at B
  --> B : ∑ i ∈ range 7 ×ˢ range 6, ∫ (a : Space), wc i.1 i.2 * loc i.1 i.2 u a ≤ ((∫ (a : Space), gradSq u a / 2) + ∫ (a : Space), VE a * u a ^ 2) - ∫ (a : Space), par 1 * u a ^ 2
  rw [form₁_self wVE hu.trial,IS,sum_sigma]
  --> ⊢ par 1 * ∫ (x : Space), u x ^ 2 ≤ ((∫ (x : Space), gradSq u x) / 2 + ∫ (x : Space), VE x * u x ^ 2) + ∑ a ∈ range 7 ×ˢ range 6, ∑ s ∈ hydrogenShells (wn a.1 a.2), wc ⟨a, s⟩.fst.1 ⟨a, s⟩.fst.2 * dep ⟨a, s⟩.fst.1 ⟨a, s⟩.fst.2 ⟨a, s⟩.snd * (∫ (x : Space), orb ⟨a, s⟩.fst.1 ⟨a, s⟩.fst.2 ⟨a, s⟩.snd x * u x) ^ 2
  simp only [integral_const_mul,integral_div,mul_add,sum_add_distrib,mul_sum,mul_assoc] at A B ⊢
  --> A : 0 ≤ (∑ x ∈ range 7 ×ˢ range 6, wc x.1 x.2 * ∫ (x_1 : Space), loc x.1 x.2 u x_1) + ∑ x ∈ range 7 ×ˢ range 6, ∑ i ∈ hydrogenShells (wn x.1 x.2), wc x.1 x.2 * (dep x.1 x.2 i * (∫ (x_1 : Space), orb x.1 x.2 i x_1 * u x_1) ^ 2)
  --> B : ∑ x ∈ range 7 ×ˢ range 6, wc x.1 x.2 * ∫ (a : Space), loc x.1 x.2 u a ≤ ((∫ (a : Space), gradSq u a) / 2 + ∫ (a : Space), VE a * u a ^ 2) - par 1 * ∫ (a : Space), u a ^ 2
  --> ⊢ par 1 * ∫ (x : Space), u x ^ 2 ≤ … + ∑ x ∈ range 7 ×ˢ range 6, ∑ x_1 ∈ hydrogenShells (wn x.1 x.2), wc x.1 x.2 * (dep x.1 x.2 x_1 * (∫ (x_2 : Space), orb x.1 x.2 x_1 x_2 * u x_2) ^ 2)
  linarith
lemma fill (H:L.Facts) {ψ:Config 34 → ℝ} (t:Test ψ) (P:Pauli 17 ψ) (s) (h:spinCount 34 17 s=17):(17*par 1-cost)*∫ x,ψ x^2 ≤ ∑ i with spin 17 i=s,((∫ x,gradSqOf i ψ x)/2+∫ x,VE (x i)*ψ x^2) := by
  have K:∀ p∈IS,Rapid (orb p.1.1 p.1.2 p.2) ∧ 0 ≤ wc p.1.1 p.1.2*dep p.1.1 p.1.2 p.2 ∧ ∫ x,orb p.1.1 p.1.2 p.2 x^2 ≤ 1 := by
    rintro ⟨⟨a,j⟩,q⟩ m
    --> q : ℕ × ℤ × ℕ;  a j : ℕ;  m : ⟨(a, j), q⟩ ∈ IS
    --> ⊢ Rapid (orb ⟨(a, j), q⟩.fst.1 ⟨(a, j), q⟩.fst.2 ⟨(a, j), q⟩.snd) ∧ 0 ≤ wc ⟨(a, j), q⟩.fst.1 ⟨(a, j), q⟩.fst.2 * dep ⟨(a, j), q⟩.fst.1 ⟨(a, j), q⟩.fst.2 ⟨(a, j), q⟩.snd ∧ ∫ (x : Space), orb ⟨(a, j), q⟩.fst.1 ⟨(a, j), q⟩.fst.2 ⟨(a, j), q⟩.snd x ^ 2 ≤ 1
    simp only [IS,mem_sigma,mem_product,mem_range] at m ⊢
    --> m : (a < 7 ∧ j < 6) ∧ q ∈ hydrogenShells (wn a j)
    --> ⊢ Rapid (orb a j q) ∧ 0 ≤ wc a j * dep a j q ∧ ∫ (x : Space), orb a j q x ^ 2 ≤ 1
    obtain ⟨c,z,_,_,_,_,_⟩:=H.1 a m.1.1 j m.1.2
    --> c : 0 ≤ wc a j;  z : 0 < wz a j;  left✝³ : 0 ≤ wa a j 0;  left✝² : 0 ≤ wa a j 1
    --> left✝¹ : 0 ≤ wa a j 2;  left✝ : 0 ≤ wa a j 3;  right✝ : 1 ≤ g1 a j 64 ∧ wb a j ≤ 119 ∧ wn a j < 3
    have T:=trial_hydrogenState z m.2
    --> T : Trial (hydrogenState (wz a j) q)
    have T:Trial fun x=>hydrogenState (wz a j) q (x-nR a):=by fun_prop
    have b (x):|chi a j x| ≤ 1:=by rw [chi,Real.abs_exp,Real.exp_le_one_iff,neg_nonpos,g0];/-> ⊢ 0 ≤ wa a j 0 * ‖x - nR a‖ ^ 2 + wa a j 1 * (‖x - nR a‖ ^ 2) ^ 2 + wa a j 2 * (‖x - nR a‖ ^ 2) ^ 3 + wa a j 3 * (‖x - nR a‖ ^ 2) ^ 4 -/ positivity
    have S:Slow (chi a j):=⟨(chi_s a j).continuous.measurable,1,0,by simpa using b⟩
    refine ⟨by unfold orb;fun_prop,mul_nonneg c ?_,?_⟩
    --> ⊢ 0 ≤ dep a j q
    · have l:q.2.2+q.1 ≤ wn a j:=(mem_filter.1 m.2).2.2.le
      rw [dep,sub_nonneg];unfold bohrLevel;/-> ⊢ -(wz a j / (↑(q.2.2 + q.1) + 1)) ^ 2 / 2 ≤ -(wz a j / (↑(wn a j) + 1)) ^ 2 / 2 -/ gcongr
    --> ⊢ ∫ (x : Space), orb a j q x ^ 2 ≤ 1
    · have o:=hydrogenState_orthonormal z m.2 m.2
      --> o : ∫ (x : Space), hydrogenState (wz a j) q x * hydrogenState (wz a j) q x = if q = q then 1 else 0
      rw [if_pos rfl,← integral_sub_right_eq_self _ (nR a)] at o
      --> o : ∫ (x : Space), hydrogenState (wz a j) q (x - nR a) * hydrogenState (wz a j) q (x - nR a) ∂volume = 1
      rw [← o]
      --> ⊢ ∫ (x : Space), orb a j q x ^ 2 ≤ ∫ (x : Space), hydrogenState (wz a j) q (x - nR a) * hydrogenState (wz a j) q (x - nR a) ∂volume
      refine integral_mono_of_nonneg (.of_forall fun _=>sq_nonneg _) (by fun_prop) (.of_forall fun x=>?_)
      --> x : Space  ⊢ (fun x => orb a j q x ^ 2) x ≤ (fun x => …) x
      simp only [orb,mul_pow,← sq]
      --> ⊢ chi a j x ^ 2 * hydrogenState (wz a j) q (x - nR a) ^ 2 ≤ hydrogenState (wz a j) q (x - nR a) ^ 2
      exact mul_le_of_le_one_left (sq_nonneg _) ((sq_le_one_iff_abs_le_one _).2 (b x))
  refine le_trans (mul_le_mul_of_nonneg_right ?_ (by positivity)) (filling_squares s (by omega) P t wVE (fun p h=>(K p h).1) (fun p h=>(K p h).2.1) (oneb H))
  --> ⊢ 17 * par 1 - cost ≤ ↑(spinCount 34 17 s) * par 1 - ∑ a ∈ IS, wc a.fst.1 a.fst.2 * dep a.fst.1 a.fst.2 a.snd * ∫ (y : Space), orb a.fst.1 a.fst.2 a.snd y ^ 2
  rw [h];refine sub_le_sub (by simp) ((sum_le_sum fun p h=>mul_le_of_le_one_right (K p h).2.1 (K p h).2.2).trans_eq ?_)
  --> ⊢ ∑ i ∈ IS, wc i.fst.1 i.fst.2 * dep i.fst.1 i.fst.2 i.snd = cost
  rw [IS,sum_sigma,sum_product,cost]
  --> ⊢ ∑ x ∈ range 7, ∑ y ∈ range 6, ∑ s ∈ hydrogenShells (wn (x, y).1 (x, y).2), wc ⟨(x, y), s⟩.fst.1 ⟨(x, y), s⟩.fst.2 * dep ⟨(x, y), s⟩.fst.1 ⟨(x, y), s⟩.fst.2 ⟨(x, y), s⟩.snd = ∑ a ∈ range 7, ∑ j ∈ range 6, wc a j * wz a j ^ 2 * if wn a j = 0 then 0 else if wn a j = 1 then 3 / 8 else 13 / 18
  refine sum_congr rfl fun a h=>sum_congr rfl fun j k=>?_
  --> a : ℕ;  h : a ∈ range 7;  j : ℕ;  k : j ∈ range 6
  --> ⊢ ∑ s ∈ hydrogenShells (wn (a, j).1 (a, j).2), wc ⟨(a, j), s⟩.fst.1 ⟨(a, j), s⟩.fst.2 * dep ⟨(a, j), s⟩.fst.1 ⟨(a, j), s⟩.fst.2 ⟨(a, j), s⟩.snd = …
  have l:=(H.1 a (mem_range.1 h) j (mem_range.1 k)).2.2.2.2.2.2.2.2
  --> l : wn a j < 3
  simp only [sum_hydrogenShells,dep,bohrLevel]
  --> ⊢ ∑ x ∈ range (wn a j), ∑ x_1 ∈ range (2 * x + 1), ∑ x_2 ∈ range (wn a j - x), wc a j * (-(wz a j / (↑(wn a j) + 1)) ^ 2 / 2 - -(wz a j / (↑(x_2 + x) + 1)) ^ 2 / 2) = …
  generalize wn a j=n at l ⊢
  --> n : ℕ;  l : n < 3
  --> ⊢ ∑ x ∈ range n, ∑ x_1 ∈ range (2 * x + 1), ∑ x_2 ∈ range (n - x), wc a j * (-(wz a j / (↑n + 1)) ^ 2 / 2 - …) = wc a j * wz a j ^ 2 * if n = 0 then 0 else if n = 1 then 3 / 8 else 13 / 18
  interval_cases n <;> norm_num [sum_range_succ] <;> ring
lemma many (H:L.Facts):AtLeast (molecule 34 17 nuclei) low := by
  intro ψ t P
  --> ψ : (Fin 34 → Space) → ℝ;  t : Test ψ;  P : (molecule 34 17 nuclei).Allowed ψ
  --> ⊢ low * ∫ (x : Fin 34 → Space), ψ x ^ 2 ≤ (molecule 34 17 nuclei).energy ψ
  have A:=add_spins (fill H t P 0 (by decide)) (fill H t P 1 (by decide))
  --> A : ((17 * par 1 - cost) * ∫ (x : Config 34), ψ x ^ 2) + (17 * par 1 - cost) * ∫ (x : Config 34), ψ x ^ 2 ≤ ∑ i, ((∫ (x : Config 34), gradSqOf i ψ x) / 2 + ∫ (x : Config 34), VE (x i) * ψ x ^ 2)
  have d (a b:ℕ):(if a≠b then √|∑ k∈range 3,(nX a k-nX b k)^2| else 0)=‖nR a-nR b‖ := by
    by_cases h:a=b
    --> h : a = b
    · simp [h]
    --> h : ¬a = b
    rw [if_pos h,abs_of_nonneg (by positivity)];/-> ⊢ √(∑ k ∈ range 3, (nX a k - nX b k) ^ 2) = ‖nR a - nR b‖ -/ simp [EuclideanSpace.norm_eq,Fin.sum_univ_three,sum_range_succ,nR]
  have B:∫ x,(∑ i,VE (x i)*ψ x^2)+(low-34*par 1+2*cost)*ψ x^2 ≤ ∫ x,(molecule 34 17 nuclei).potential x*ψ x^2 := by
    refine integral_mono_ae (by fun_prop) (by fun_prop) ?_
    --> ⊢ (fun x => …) ≤ᵐ[volume] fun x => …
    filter_upwards [ae_distinct] with x h
    --> x : Fin 34 → Space;  h : ∀ (i j : Fin 34), i ≠ j → x i ≠ x j
    --> ⊢ ∑ i, VE (x i) * ψ x ^ 2 + (low - 34 * par 1 + 2 * cost) * ψ x ^ 2 ≤ (molecule 34 17 nuclei).potential x * ψ x ^ 2
    rw [← sum_mul,← add_mul];refine mul_le_mul_of_nonneg_right ?_ (sq_nonneg _)
    --> ⊢ ∑ i, VE (x i) + (low - 34 * par 1 + 2 * cost) ≤ (molecule 34 17 nuclei).potential x
    have o:=(onsager_clouds x (w:=fun _=>par 0) (fun _=>H.2.1.1) (range 35) cq (fun i=>nR (i/5)) (v:=cv) fun a h=>H.2.1.2 a (mem_range.1 h)).trans (sum_le_sum fun i _=>sum_le_sum fun j k=>softCoulomb_le _ (norm_sub_pos_iff.2 (h i j (mem_Iio.1 k).ne')))
    --> o : ∑ i, (∑ a ∈ range 35, cq a * softCoulomb (1 / √(par 0 + cv a)) ‖x i - nR (a / 5)‖ - 1 / √(2 * Real.pi * par 0)) - (∑ a ∈ range 35, ∑ b ∈ range 35, cq a * softCoulomb (1 / √(cv a + cv b)) ‖nR (a / 5) - nR (b / 5)‖ * cq b) / 2 ≤ ∑ i, ∑ i_1 < i, 1 / ‖x i - x i_1‖
    simp only [molecule,coulomb,enn_eq,low,Numerics.ref,d,sof_eq,VE,VV,sum_sub_distrib,sum_const,card_univ,Fintype.card_fin,nsmul_eq_mul,Nat.cast_ofNat] at o ⊢
    --> o : ∑ x_1, ∑ a ∈ range 35, cq a * softCoulomb (1 / √(par 0 + cv a)) ‖x x_1 - nR (a / 5)‖ - 34 * (1 / √(2 * Real.pi * par 0)) - … ≤ ∑ i, ∑ i_1 < i, 1 / ‖x i - x i_1‖
    --> ⊢ (long)
    linarith only [o]
  rw [integral_add (by fun_prop) (by fun_prop),integral_finsetSum _ fun _ _=>by fun_prop,integral_const_mul] at B
  --> B : (∑ i, ∫ (a : Fin 34 → Space), VE (a i) * ψ a ^ 2) + (low - 34 * par 1 + 2 * cost) * ∫ (a : Fin 34 → Space), ψ a ^ 2 ≤ …
  rw [energy_eq (by fun_prop) t.trial]
  --> ⊢ … ≤ ∑ i, (∫ (x : Config 34), gradSqOf i ψ x) / (2 * (molecule 34 17 nuclei).mass i) + ∫ (x : Fin 34 → Space), (molecule 34 17 nuclei).potential x * ψ x ^ 2
  simp only [show ∀ i,(molecule 34 17 nuclei).mass i=1 from fun _=>rfl,mul_one]
  --> ⊢ … ≤ ∑ x, (∫ (x_1 : Config 34), gradSqOf x ψ x_1) / 2 + …
  rw [sum_add_distrib] at A;/-> A : … ≤ ∑ x, (∫ (x_1 : Config 34), gradSqOf x ψ x_1) / 2 + ∑ x, ∫ (x_1 : Config 34), VE (x_1 x) * ψ x_1 ^ 2 -/ linarith
end

-- Module Main
theorem Facts.U (h : _root_.Facts) : U.Facts :=
  ⟨h.1, h.2.1, h.2.2.1, h.2.2.2.1, trivial⟩
theorem Facts.L (h : _root_.Facts) : L.Facts := …  -- left out, as it's much like another proof
section
open QM Numerics
theorem main : Facts → Claim (-375.987) ∧ ¬Claim (-292.91) := by
  intro H
  --> H : Facts
  have ex (a:Fin 17→Space→ℝ) (h:AreOrbitals a):∃ b,Orbitals 17 b ∧ a=fun i:Fin 17=>b i := by
    refine ⟨fun i=>a (Fin.ofNat 17 i),⟨fun i _=>Test.trial ⟨(h.1 _).1,(h.1 _).2⟩,fun i k j l=>?_⟩,by simp⟩
    --> i : ℕ;  k : i < 17;  j : ℕ;  l : j < 17
    --> ⊢ ∫ (y : Space), a (Fin.ofNat 17 i) y * a (Fin.ofNat 17 j) y = if i = j then 1 else 0
    rw [h.2];/-> ⊢ (if Fin.ofNat 17 i = Fin.ofNat 17 j then 1 else 0) = if i = j then 1 else 0 -/ simp [Fin.ext_iff,Nat.mod_eq_of_lt k,Nat.mod_eq_of_lt l]
  have lo:∀ E∈{E|∃ a b:Fin 17→Space→ℝ,AreOrbitals a ∧ AreOrbitals b ∧ E=hartreeFock nuclei a b},-375.987≤E := by
    rintro _ ⟨a,b,h,k,rfl⟩
    --> a b : Fin 17 → Space → ℝ;  h : AreOrbitals a;  k : AreOrbitals b  ⊢ -375.987 ≤ hartreeFock nuclei a b
    obtain ⟨a,A,rfl⟩:=ex a h;obtain ⟨b,B,rfl⟩:=ex b k
    --> a : ℕ → Orbital;  A : Orbitals 17 a;  h : AreOrbitals fun i => a ↑i;  b : ℕ → Orbital
    --> B : Orbitals 17 b;  k : AreOrbitals fun i => b ↑i
    --> ⊢ -375.987 ≤ hartreeFock nuclei (fun i => a ↑i) fun i => b ↑i
    obtain ⟨t,p,n⟩:=occupy_spec (N:=34) A B rfl
    --> t : Trial (occupy 34 17 a b);  p : Pauli 17 (occupy 34 17 a b)
    --> n : ∫ (x : Config 34), occupy 34 17 a b x ^ 2 = 1
    have:=(many H.L).admits (by fun_prop) ((smoothable_pauli 17).admits t p)
    --> this : low * ∫ (x : Config 34), occupy 34 17 a b x ^ 2 ≤ (molecule 34 17 nuclei).energy (occupy 34 17 a b)
    rw [n,mul_one] at this
    --> this : low ≤ (molecule 34 17 nuclei).energy (occupy 34 17 a b)
    rw [hf_eq A B,form_self];/-> ⊢ -375.987 ≤ (molecule 34 17 nuclei).energy (occupy 34 17 a b) -/ exact le_trans H.L.2.2.2.2.2.1 this
  obtain ⟨a,h,e⟩:=upper H.U
  --> a : Fin 17 → Space → ℝ;  h : AreOrbitals a;  e : hartreeFock nuclei a a < -292.91
  exact ⟨le_csInf ⟨_,a,a,h,h,rfl⟩ lo,not_le.2 (lt_of_le_of_lt (csInf_le ⟨_,lo⟩ ⟨a,a,h,h,rfl⟩) e)⟩
end
```
